# Electron affinity of BeLiNH₂: bounds proved in Lean

## Problem

I want rigorous lower and upper bounds on the electron affinity of the molecule BeLiNH₂ (SMILES [Li][NH][BeH]), in hartree. That is the ground-state energy with 16 electrons minus that with 17, at the same positions of the nuclei. The Hamiltonian is the nonrelativistic Coulomb one, with fixed point nuclei, and each energy includes their repulsion. The Lean file below gives their positions in bohr. Each energy is the infimum over states of every spin, whether or not all the electrons are bound.

## Result

The exact value is between 0.0 and 2.2022.

## The claim in Lean 4

```lean
import Mathlib

open MeasureTheory

abbrev Space := EuclideanSpace ℝ (Fin 3)

/-- `N` quantum particles: their masses, their potential energy, and a condition on their wave function. -/
structure Particles (N : ℕ) where
  mass : Fin N → ℝ
  potential : (Fin N → Space) → ℝ
  Allowed : ((Fin N → Space) → ℝ) → Prop

def Particles.IsState {N : ℕ} (S : Particles N) (ψ : (Fin N → Space) → ℝ) : Prop :=
  ContDiff ℝ (⊤ : ℕ∞) ψ ∧ HasCompactSupport ψ ∧ S.Allowed ψ ∧ ∫ x, ψ x ^ 2 = 1

noncomputable def kinetic {N : ℕ} (mass : Fin N → ℝ) (ψ : (Fin N → Space) → ℝ)
    (x : Fin N → Space) : ℝ :=
  ∑ i, ∑ k, fderiv ℝ ψ x (Pi.single i (EuclideanSpace.single k 1)) ^ 2 / (2 * mass i)

noncomputable def Particles.energy {N : ℕ} (S : Particles N) (ψ : (Fin N → Space) → ℝ) : ℝ :=
  ∫ x, (kinetic S.mass ψ x + S.potential x * ψ x ^ 2)

noncomputable def Particles.groundEnergy {N : ℕ} (S : Particles N) : ℝ :=
  sInf (S.energy '' {ψ | S.IsState ψ})

/-- The Pauli principle for electrons, of which the first `up` have spin up and the rest spin down. -/
def Pauli {N : ℕ} (up : ℕ) (ψ : (Fin N → Space) → ℝ) : Prop :=
  ∀ i j : Fin N, i ≠ j → (i.val < up ↔ j.val < up) → ∀ x, ψ (x ∘ Equiv.swap i j) = -ψ x

/-- The Coulomb energy of electrons at `x`, among nuclei given as (charge, position). -/
noncomputable def coulomb {N : ℕ} (nuclei : List (ℝ × Space)) (x : Fin N → Space) : ℝ :=
  ∑ i, ((∑ j ∈ Finset.Iio i, 1 / ‖x i - x j‖) - (nuclei.map fun n => n.1 / ‖x i - n.2‖).sum)

/-- The Coulomb repulsion of the nuclei, with each pair counted once. -/
noncomputable def nuclearRepulsion : List (ℝ × Space) → ℝ
  | [] => 0
  | n :: rest => (rest.map fun m => n.1 * m.1 / ‖n.2 - m.2‖).sum + nuclearRepulsion rest

/-- `N` electrons, `up` of them with spin up, among fixed nuclei. -/
noncomputable def molecule (N up : ℕ) (nuclei : List (ℝ × Space)) : Particles N where
  mass _ := 1
  potential x := coulomb nuclei x + nuclearRepulsion nuclei
  Allowed := Pauli up

/-- The same particles, with a further condition on their wave function. -/
def Particles.restrict {N : ℕ} (S : Particles N) (P : ((Fin N → Space) → ℝ) → Prop) : Particles N :=
  { S with Allowed := fun ψ => S.Allowed ψ ∧ P ψ }

/-- The same particles, with `V` added to their potential energy. -/
def Particles.perturb {N : ℕ} (S : Particles N) (V : (Fin N → Space) → ℝ) : Particles N :=
  { S with potential := fun x => S.potential x + V x }

/-- The energy levels, by the min-max principle. They are counted from 0, with multiplicity. -/
noncomputable def Particles.level {N : ℕ} (S : Particles N) (k : ℕ) : ℝ :=
  sInf {E | ∃ ψ : Fin (k + 1) → (Fin N → Space) → ℝ, ∀ c : Fin (k + 1) → ℝ, ∑ a, c a ^ 2 = 1 →
    S.IsState (∑ a, c a • ψ a) ∧ S.energy (∑ a, c a • ψ a) ≤ E}

noncomputable def mean {N : ℕ} (f ψ : (Fin N → Space) → ℝ) : ℝ :=
  ∫ x, f x * ψ x ^ 2

/-- The value of `A` in the ground state, or its least value if there are several: the lower limit of
`A ψ` as the energy of `ψ` tends to the lowest. -/
noncomputable def Particles.groundValue {N : ℕ} (S : Particles N) (A : ((Fin N → Space) → ℝ) → ℝ) : ℝ :=
  sSup {a | ∃ ε > 0, ∀ ψ, S.IsState ψ → S.energy ψ ≤ S.groundEnergy + ε → a ≤ A ψ}

noncomputable def nuclei : List (ℝ × Space) :=
  [(3, !₂[3.078, 1.452, 0]), (7, !₂[0.45, -0.647, 0]), (4, !₂[-2.193, 0.302, 0]),
   (1, !₂[0.812, -2.544, 0]), (1, !₂[-4.422, 1.505, 0])]

noncomputable def quantity : ℝ :=
  (molecule 16 8 nuclei).groundEnergy
    - (molecule 17 9 nuclei).groundEnergy

def Claim (bound : ℝ) : Prop :=
  bound ≤ quantity
```

## Numerical facts

These assertions were checked in ball arithmetic. The proof assumes them, as the proposition `Facts` about exact real numbers, with their definitions in the namespace `Numerics`. A body of `...` stands for an array in the certificate.

```python
bits = 64
def par(i: Nat) -> Real: ...
def dim(i: Nat) -> Nat: ...
def cw(k: Nat) -> Real: ...
def ca(k: Nat) -> Real: ...
def cp(k: Nat, i: Nat) -> Real: ...
def cm(k: Nat) -> Nat: ...
def yw(j: Nat) -> Real: ...
def yp(j: Nat, i: Nat) -> Real: ...
def nc(d: Nat) -> Nat: ...
def nv(d: Nat) -> Nat: ...
def nb(d: Nat) -> Nat: ...
def so(d: Nat) -> Nat: ...
def cc(d: Nat, c: Nat, i: Nat) -> Real: ...
def cs(d: Nat, c: Nat) -> Real: ...
def ns(d: Nat, c: Nat) -> Nat: ...
def qa(d: Nat, c: Nat, i: Nat) -> Real: ...
def fa(d: Nat, c: Nat, i: Nat) -> Real: ...
def pq(d: Nat, c: Nat, k: Nat) -> Real: ...
def gid(d: Nat, i: Nat) -> Nat: ...
def kc(g: Nat, i: Nat) -> Real: ...
def ks(g: Nat, i: Nat) -> Real: ...
def fw(d: Nat, c: Nat, a: Nat, t: Nat) -> Nat: ...
def li(d: Nat, i: Nat, e: Nat, t: Nat) -> Nat: ...
def ti(i: Nat, e: Nat, t: Nat) -> Nat: ...
def sf(i: Nat) -> Real: ...
def sy(d: Nat, a: Nat, b: Nat) -> Real: ...
def rad(b: Real, c: Real, d: Real) -> Real:
    return abs(b)+abs(c)+abs(d)
def fe(a: Real, r: Real) -> Real:
    return r**2*(1+2*sqrt(a)/sqrt(a-r))/(2*sqrt(a)**3*(sqrt(a-r)+sqrt(a))**2)/2 if 0.00000001 < a-r else 12500
def fv(a: Real, r: Real) -> Real:
    return 1/sqrt(a) if 0.00000001 < a-r else 0
def fs(a: Real, r: Real) -> Real:
    return -1/(2*sqrt(a)**3) if 0.00000001 < a-r else 0
def qd(a: Real, b: Real, c: Real, d: Real, e: Real, x: Real, y: Real, z: Real) -> Real:
    return a*(x*x+y*y+z*z)+b*x+c*y+d*z+e
def me(a: Real, r: Real, e: Real, b: Real, s: Real, f: Real) -> Real:
    return (r+e)*(s+f)+abs(a)*f+abs(b)*e
def flow(w0: Real, w1: Real, w2: Real, a0: Real, a1: Real, a2: Real, p00: Real, p01: Real, p02: Real, p10: Real, p11: Real, p12: Real, p20: Real, p21: Real, p22: Real, m0: Real, m1: Real, m2: Real, m3: Real, m4: Real, m5: Real, m6: Real, m7: Real, m8: Real, m9: Real, m10: Real, m11: Real, m12: Real, m13: Real, m14: Real, m15: Real, m16: Real, m17: Real, m18: Real, m19: Real, z0: Real, z1: Real, z2: Real, si: Real, x: Real, y: Real, z: Real, h: Real, g0: Real, g1: Real, g2: Real) -> Real:
    hh = 3*h*h/2
    v0_0 = (x-p00)**2+(y-p01)**2+(z-p02)**2+a0+hh
    v0_1 = 2*(x-p00)*h
    v0_2 = 2*(y-p01)*h
    v0_3 = 2*(z-p02)*h
    v0_4 = hh
    v1_0 = (x-p10)**2+(y-p11)**2+(z-p12)**2+a1+hh
    v1_1 = 2*(x-p10)*h
    v1_2 = 2*(y-p11)*h
    v1_3 = 2*(z-p12)*h
    v1_4 = hh
    v2_0 = (x-p20)**2+(y-p21)**2+(z-p22)**2+a2+hh
    v2_1 = 2*(x-p20)*h
    v2_2 = 2*(y-p21)*h
    v2_3 = 2*(z-p22)*h
    v… (the rest is unrolled code or a table)
def qlow(w0: Real, w1: Real, w2: Real, a0: Real, a1: Real, a2: Real, p00: Real, p01: Real, p02: Real, p10: Real, p11: Real, p12: Real, p20: Real, p21: Real, p22: Real, mu: Real, nu: Real, u0: Real, u1: Real, u2: Real, o0: Real, o1: Real, o2: Real, k0: Real, k1: Real, k2: Real, c000: Real, c001: Real, c002: Real, c003: Real, c004: Real, c010: Real, c011: Real, c012: Real, c013: Real, c014: Real, c020: Real, c021: Real, c022: Real, c023: Real, c024: Real, c100: Real, c101: Real, c102: Real, c103: Real, c104: Real, c110: Real, c111: Real, c112: Real, c113: Real, c114: Real, c120: Real, c121: Real, c122: Real, c123: Real, c124: Real, c200: Real, c201: Real, c202: Real, c203: Real, c204: Real, c210: Real, c211: Real, c212: Real, c213: Real, c214: Real, c220: Real, c221: Real, c222: Real, c223: Real, c224: Real, m0: Real, m1: Real, m2: Real, m3: Real, m4: Real, m5: Real, m6: Real, m7: Real, m8… (the rest is unrolled code or a table)
@table(8)
def co(m: Nat) -> Real:
    return 1 if m == 0 else co(m-1)*(2*real(m)-1)/(2*real(m))
def tt(k: Nat, q: Real) -> Real:
    return sum(co(m)*q**m for m in range(cm(k)))
def td(k: Nat, q: Real) -> Real:
    return sum(co(m)*(m*q**(m-1)) for m in range(cm(k)))
@table(3)
def t1(k: Nat) -> Real:
    return tt(k,1)
@table(3,dim(0))
def yr(k: Nat, j: Nat) -> Real:
    return sqrt(sum((yp(j,i)-cp(k,i))**2 for i in range(3))+ca(k))
@table(dim(0),5)
def ym(j: Nat, l: Nat) -> Real:
    return 1 if l == 0 else (sum(yp(j,i)**2 for i in range(3)) if l == 4 else -2*yp(j,l-1))
def r0(d: Nat, c: Nat, k: Nat) -> Real:
    return sqrt(sum((cc(d,c,i)-cp(k,i))**2 for i in range(3))+ca(k))
def r1(d: Nat, c: Nat, k: Nat) -> Real:
    return sqrt(sum(max(abs(cc(d,c,i)-cp(k,i))-cs(d,c)/2,0)**2 for i in range(3))+ca(k))
def q0(d: Nat, c: Nat, k: Nat, j: Nat, r: Real) -> Real:
    return abs(1-sum((cc(d,c,i)-yp(j,i))**2 for i in range(3))/(r+yr(k,j))**2)
def iv(m: Nat, s: Real, z: Real) -> Real:
    return -1/s**2 if m == 0 else (2/s**3 if m == 1 else -(2/(s**3*z)+1/(s**2*z**2)))
def off(n: Nat, i: Nat, s: Real) -> Real:
    return s*((real(i)+1/2)/n-1/2)
def nf(d: Nat, c: Nat) -> Nat:
    return ns(d,c)//2+2
def okq(d: Nat, c: Nat) -> Nat:
    @table(3)
    def ro(k: Nat) -> Real:
        return r0(d,c,k)
    @table(3)
    def rl(k: Nat) -> Real:
        return r1(d,c,k)
    @table(3,dim(0))
    def qq(k: Nat, j: Nat) -> Real:
        return q0(d,c,k,j,ro(k))
    @table(3,dim(0))
    def tp(k: Nat, j: Nat) -> Real:
        return td(k,qq(k,j))
    @table(3)
    def ko(k: Nat) -> Real:
        return sum(yw(j)/yr(k,j)*(tt(k,qq(k,j))+tp(k,j)*(1-qq(k,j))) for j in range(dim(0)))
    @table(3,3,dim(0))
    def om(k: Nat, m: Nat, j: Nat) -> Real:
        return yw(j)/yr(k,j)*tp(k,j)*iv(m,ro(k)+yr(k,j),rl(k)+yr(k,j))
    @table(3,3,5)
    def cf(k: Nat, m: Nat, l: Nat) -> Real:
        return sum(om(k,m,j)*ym(j,l) for j in range(dim(0)))
    return sum(0 if qa(d,c,3)+qa(d,c,0)*off(ns(d,c),i0,cs(d,c))+qa(d,c,1)*off(ns(d,c),i1,cs(d,c))+qa(d,c,2)*off(ns(d,c),i2,cs(d,c)) <= qlow(cw(0),cw(1),cw(2),ca(0),ca(1),ca(2),cp(0,0),cp(0,1),cp(0,2),cp(1,0),cp(1,1),cp(1,2),cp(2,0),cp(2,1),cp(2,2),par(0),par(1),t1(0),t1(1),t1(2),ro(0),ro(1),ro(2),ko(0),ko(1),ko(2),cf(0,0,0),cf(0,0,1),cf(0,0,2),cf(0,0,3),cf(0,0,4),cf(0,1,0),cf(0,1,1),cf(0,1,2),cf(0,1,3),cf(0,1,4),cf(0,2,0),cf(0,2,1),cf(0,2,2),cf(0,2,3),cf(0,2,4),cf(1,0,0),cf(1,0,1),cf(1,0,2),cf(1,0,3),cf(1,0,4),cf(1,1,0),cf(1,1,1),cf(1,1,2),cf(1,1,3),cf(1,1,4),cf(1,2,0),cf(1,2,1),cf(1,2,2),cf(1,2,3),cf(1,2,4),cf(2,0,0),cf(2,0,1),cf(2,0,2),cf(2,0,3),cf(2,0,4),cf(2,1,0),cf(2,1,1),cf(2,1,2),cf(2,1,3),cf(2,1,4),cf(2,2,0),cf(2,2,1),cf(2,2,2),cf(2,2,3),cf(2,2,4),qa(d,c,4)/4 + qa(d,c,5)/4 + qa(d,c,6)/4,qa(d,c,10)/4 + qa(d,c,17)/4 + 3*qa(d,c,7)/20,-3*qa(d,c,6),-qa(d,c,7),3*qa(d,c,11)/20 + qa(d,c,18)/4 + qa(d,c,9)/4,-qa(d,c,8),-3*qa(d,c,9),-3*qa(d,c,5),-3*qa(d,c,10),-qa(d,c,11),qa(d,c,13)/4 + qa(d,c,16)/4 + 3*qa(d,c,19)/20,-qa(d,c,12),-3*qa(d,c,13),-qa(d,c,14),-qa(d,c,15),-3*qa(d,c,16),-3*qa(d,c,4),-3*qa(d,c,17),-3*qa(d,c,18),-qa(d,c,19),cc(d,c,0),cc(d,c,1),cc(d,c,2),1/cs(d,c),cc(d,c,0)+off(ns(d,c),i0,cs(d,c)),cc(d,c,1)+off(ns(d,c),i1,cs(d,c)),cc(d,c,2)+off(ns(d,c),i2,cs(d,c)),cs(d,c)/ns(d,c)/2,qa(d,c,0),qa(d,c,1),qa(d,c,2)) else 1 for i0 in range(ns(d,c)) for i1 in range(ns(d,c)) for i2 in range(ns(d,c)))
def okf(d: Nat, c: Nat) -> Nat:
    return sum(0 if fa(d,c,3)+fa(d,c,0)*off(nf(d,c),i0,cs(d,c))+fa(d,c,1)*off(nf(d,c),i1,cs(d,c))+fa(d,c,2)*off(nf(d,c),i2,cs(d,c)) <= flow(cw(0),cw(1),cw(2),ca(0),ca(1),ca(2),cp(0,0),cp(0,1),cp(0,2),cp(1,0),cp(1,1),cp(1,2),cp(2,0),cp(2,1),cp(2,2),fa(d,c,4)/4 + fa(d,c,5)/4 + fa(d,c,6)/4,fa(d,c,10)/4 + fa(d,c,17)/4 + 3*fa(d,c,7)/20,-3*fa(d,c,6),-fa(d,c,7),3*fa(d,c,11)/20 + fa(d,c,18)/4 + fa(d,c,9)/4,-fa(d,c,8),-3*fa(d,c,9),-3*fa(d,c,5),-3*fa(d,c,10),-fa(d,c,11),fa(d,c,13)/4 + fa(d,c,16)/4 + 3*fa(d,c,19)/20,-fa(d,c,12),-3*fa(d,c,13),-fa(d,c,14),-fa(d,c,15),-3*fa(d,c,16),-3*fa(d,c,4),-3*fa(d,c,17),-3*fa(d,c,18),-fa(d,c,19),cc(d,c,0),cc(d,c,1),cc(d,c,2),1/cs(d,c),cc(d,c,0)+off(nf(d,c),i0,cs(d,c)),cc(d,c,1)+off(nf(d,c),i1,cs(d,c)),cc(d,c,2)+off(nf(d,c),i2,cs(d,c)),cs(d,c)/nf(d,c)/2,fa(d,c,0),fa(d,c,1),fa(d,c,2)) else 1 for i0 in range(nf(d,c)) for i1 in range(nf(d,c)) for i2 in range(nf(d,c)))
def dl(a: Nat, b: Nat) -> Real:
    return 1 if a == b else 0
def vd(i: Nat, a: Nat) -> Real:
    return dl(a,i)-dl(a,i+3)
def vb(i: Nat, a: Nat) -> Real:
    return dl(a,i)+dl(a,i+3)-2*dl(a,6)
def mat(a: Nat, b: Nat, k: Real, q: Real, b0: Real, b1: Real, b2: Real, l: Real, r: Real, u: Real, n: Real, e0: Real, e1: Real, e2: Real) -> Real:
    return dl(a,6)*(e0*vb(0,b)+e1*vb(1,b)+e2*vb(2,b))/10+(q-2*l*n-(b0**2+b1**2+b2**2)*l/6)*dl(a,6)*dl(b,6)+sum((k+(q-u-2*l*r**2)/12)*vd(i,a)*vd(i,b)+(3*k+(q-u-2*l*r**2)/20)*vb(i,a)*vb(i,b)+(b0 if i == 0 else (b1 if i == 1 else b2))*vd(i,a)*(dl(b,6)/6+vb(i,b)/30) for i in range(3))
def em(d: Nat, c: Nat) -> Real:
    return abs(qa(d,c,4))/2+abs(qa(d,c,5))/2+abs(qa(d,c,6))/2+abs(qa(d,c,7))/20+abs(qa(d,c,8))/4+abs(qa(d,c,9))/4+abs(qa(d,c,10))/4+abs(qa(d,c,11))/20+abs(qa(d,c,12))/4+abs(qa(d,c,13))/4+abs(qa(d,c,14))/4+abs(qa(d,c,15))/8+abs(qa(d,c,16))/4+abs(qa(d,c,17))/4+abs(qa(d,c,18))/4+abs(qa(d,c,19))/20
def en(d: Nat, c: Nat) -> Real:
    return qa(d,c,4)**2/20+qa(d,c,5)**2/20+qa(d,c,6)**2/20+qa(d,c,7)**2/2800+qa(d,c,8)**2/144+qa(d,c,9)**2/240+qa(d,c,10)**2/240+qa(d,c,11)**2/2800+qa(d,c,12)**2/144+qa(d,c,13)**2/240+qa(d,c,14)**2/144+qa(d,c,15)**2/1728+qa(d,c,16)**2/240+qa(d,c,17)**2/240+qa(d,c,18)**2/240+qa(d,c,19)**2/2800
def qr(d: Nat, c: Nat) -> Real:
    return rad(qa(d,c,0)*cs(d,c),qa(d,c,1)*cs(d,c),qa(d,c,2)*cs(d,c))/2+em(d,c)
def lam(d: Nat, c: Nat) -> Real:
    return 2*(0.49936/cs(d,c)**2)+qa(d,c,3)-qr(d,c)
def cmat(d: Nat, c: Nat, a: Nat, b: Nat) -> Real:
    return cs(d,c)**3*mat(a,b,0.49936/cs(d,c)**2,qa(d,c,3),qa(d,c,0)*cs(d,c),qa(d,c,1)*cs(d,c),qa(d,c,2)*cs(d,c),1/lam(d,c),abs(qa(d,c,3))+qr(d,c),em(d,c),en(d,c),qa(d,c,4),qa(d,c,5),qa(d,c,6))
def smat(d: Nat, a: Nat, b: Nat) -> Real:
    return sy(d,min(a,b),max(a,b)) if min(a,b) < 8 else sf(so(d)+max(a,b)*(max(a,b)+1)//2+min(a,b))
def slc(d: Nat, c: Nat, a: Nat, i: Nat) -> Real:
    return cc(d,c,i)+cs(d,c)*vd(i,a)/2
def sls(d: Nat, c: Nat, a: Nat, i: Nat) -> Real:
    return cs(d,c)*(1-dl(a,i)-dl(a,i+3))
def cnt(d: Nat, c: Nat, a: Nat, i: Nat) -> Nat:
    return sum((1 if fw(d,c,a,t) == i else 0) for t in range(4))
@table(dim(1),dim(3),7,7)
def mm(d: Nat, c: Nat, a: Nat, b: Nat) -> Real:
    return cmat(d,c,a,b)
@table(dim(1),8,dim(4))
def cv(d: Nat, k: Nat, i: Nat) -> Real:
    return dl(i,k)-sum(pq(d,c,k)*cs(d,c)**3*(real(cnt(d,c,6,i))/4) if cnt(d,c,6,i) != 0 else 0 for c in range(nc(d)))
c00 = sum(yw(j)*yw(l)*sum(cw(k)*(tt(k,1-sum((yp(j,i)-yp(l,i))**2 for i in range(3))/(yr(k,j)+yr(k,l))**2)/(yr(k,j)*yr(k,l))) for k in range(3)) for j in range(dim(0)) for l in range(dim(0)))/2
assert all(0 < cw(k) and cw(k) <= 1 and 0.0001 <= ca(k) and cm(k) <= 8 and all(abs(cp(k,i)) <= 6 for i in range(3)) for k in range(3))
assert all(0 <= yw(j) for j in range(dim(0)))
assert 1.5 <= par(0) and 0 <= par(1) and par(1) <= 15 and sum(cw(k) for k in range(3)) <= 2
assert show(c00+2*sum(pq(d,c,k)**2*(cs(d,c)**3*-fa(d,c,3)) for k in range(8) for d in range(dim(1)) for c in range(nc(d)))) < 17*par(1)
assert all(0 < cs(d,c) and 0 < ns(d,c) and 0 < lam(d,c) and all(abs(cc(d,c,i))+cs(d,c)/2 <= 64 for i in range(3)) for d in range(dim(1)) for c in range(nc(d)))
assert sum(cs(d,c)**3 for d in range(dim(1)) for c in range(nc(d))) == 2097152
assert all(all(fw(d,c,a,t) < nv(d) for t in range(4)) and (sum(0 if kc(gid(d,fw(d,c,a,t)),i) == slc(d,c,a,i) and ks(gid(d,fw(d,c,a,t)),i) == sls(d,c,a,i) else 1 for t in range(4) for i in range(3)) == 0 or all(kc(gid(d,fw(d,c,a,t)),i) == slc(d,c,a,i)+sls(d,c,a,i)*dl(i,(a+1)%3)*(real(t//2)/2-1/4)+sls(d,c,a,i)*(1-dl(i,(a+1)%3)/2)*dl(i,(a+2)%3)*(real(t%2)/2-1/4) and ks(gid(d,fw(d,c,a,t)),i) == sls(d,c,a,i)*(1-dl(i,(a+1)%3)/2)*(1-dl(i,(a+2)%3)/2) for t in range(4) for i in range(3))) for d in range(dim(1)) for c in range(nc(d)) for a in range(7))
assert all(all(li(d,i,e,0) < nc(d) and li(d,i,e,1) < 7 for i in range(nv(d)) for e in range(2)) and all(sum(li(d,i,e,2) if li(d,i,e,0) == c and li(d,i,e,1) == a else 0 for e in range(2)) == cnt(d,c,a,i) for c in range(nc(d)) for a in range(7) for i in range(nv(d))) and 8 <= nb(d) and nb(d) <= nv(d) and all(gid(d,k) == 8*d+k for k in range(8)) and all(8*dim(1) <= gid(d,fw(d,c,a,t)) for c in range(nc(d)) for a in range(7) for t in range(4)) for d in range(dim(1)))
assert 8*dim(1) <= dim(2) and all(ti(i,e,0) < dim(1) and ti(i,e,1) < nb(ti(i,e,0)) for i in range(dim(2)) for e in range(2)) and all(gid(d,a) < dim(2) and all(sum(ti(i,e,2) if ti(i,e,0) == d and ti(i,e,1) == a else 0 for e in range(2)) == (1 if gid(d,a) == i else 0) for i in range(dim(2))) for d in range(dim(1)) for a in range(nb(d)))
assert all((d == e and c == b) or cs(d,c)+cs(e,b) <= 2*abs(cc(d,c,0)-cc(e,b,0)) or cs(d,c)+cs(e,b) <= 2*abs(cc(d,c,1)-cc(e,b,1)) or cs(d,c)+cs(e,b) <= 2*abs(cc(d,c,2)-cc(e,b,2)) for d in range(dim(1)) for c in range(nc(d)) for e in range(dim(1)) for b in range(nc(e)))
assert all(okq(d,c) == 0 and okf(d,c) == 0 for d in range(dim(1)) for c in range(nc(d)))
assert all(psd(nv(d), lambda i, j: sum(real(li(d,i,e,2))*real(li(d,j,f,2))*mm(d,li(d,i,e,0),li(d,i,e,1),li(d,j,f,1)) if li(d,i,e,0) == li(d,j,f,0) else 0 for e in range(2) for f in range(2))/16+1000000*sum(cv(d,k,i)*cv(d,k,j) for k in range(8))-(smat(d,i,j) if i < nb(d) and j < nb(d) else 0)) for d in range(dim(1)))
assert psd(dim(2), lambda i, j: sum(real(ti(i,e,2))*real(ti(j,f,2))*smat(ti(i,e,0),ti(i,e,1),ti(j,f,1)) if ti(i,e,0) == ti(j,f,0) else 0 for e in range(2) for f in range(2))+(dl(i%8,j%8) if i < 8*dim(1) and j < 8*dim(1) else 0))
assert par(0) <= 2.2022
```

The certificate's arrays, by value or by size: sf: 1818833; par = [2.20212820950137, 14.250488611397156]; dim = [212, 43, 6350, 432, 2052]; cw = [0.11593731712074908, 0.6502373366278692, 0.23350022758306782]; ca = [0.046569639999999995, 0.00091204, 0.00889249]; cp = [[3.061, 1.4416, 0.0], [0.4441, -0.6278, 0.0], [-2.1025, 0.2788, 0.0]]; cm = [4, 7, 5]; yw: 212; yp: 212 × 3; nc: 43; nv: 43; nb: 43; so: 43; cc: 43 × 432 × 3; cs: 43 × 432; ns: 43 × 432; qa: 43 × 432 × 20; fa: 43 × 432 × 20; pq: 43 × 432 × 8; gid: 43 × 2052; kc: 58853 × 3; ks: 58853 × 3; fw: 43 × 432 × 7 × 4; li: 43 × 2052 × 2 × 3; ti: 6350 × 2 × 3; sy: 43 × 8 × 1500.

The calls to `show` printed:

```text
[242.2474697705996587171473 +/- 3.42e-15]
```

## Proof

Comments that start with `-->` or `/->` are Lean's own output: what is new in the first goal and its hypotheses before the next tactic, apart from very long entries. In them, … is a subterm that hasn't changed since that goal or hypothesis was last shown.

```lean
section
open MeasureTheory
noncomputable section
namespace EA
abbrev Sm {E : Type} [NormedAddCommGroup E] [NormedSpace ℝ E] (u : E → ℝ) := ContDiff ℝ (⊤ : ℕ∞) u
section
variable {E : Type} [NormedAddCommGroup E] [NormedSpace ℝ E] {u v : E → ℝ}
def Tst (u : E → ℝ) := Sm u ∧ HasCompactSupport u
def dd (u : E → ℝ) (e x : E) := fderiv ℝ u x e
lemma smd (h : Sm u) : Differentiable ℝ u := h.differentiable (by simp)
lemma ddc (h : Sm u) (e) : Continuous (dd u e) := (h.continuous_fderiv (by simp)).clm_apply continuous_const
lemma dds (h : Tst u) (e) : HasCompactSupport (dd u e) := h.2.fderiv_apply ℝ e
lemma ddmul (h : Sm u) (k : Sm v) (e x) : dd (fun x => u x * v x) e x = u x * dd v e x + v x * dd u e x := by
  simp [dd, fderiv_fun_mul (smd h x) (smd k x)]
lemma Tst.mul (h : Tst u) (k : Sm v) : Tst fun x => v x * u x := ⟨k.mul h.1, h.2.mul_left⟩
variable [MeasurableSpace E] [OpensMeasurableSpace E] {μ : Measure E} [IsFiniteMeasureOnCompacts μ]
lemma Tst.im (h : Tst u) (k : Continuous v) : Integrable (fun x => v x * u x) μ :=
  (k.mul h.1.continuous).integrable_of_hasCompactSupport h.2.mul_left
lemma Tst.iw (h : Tst u) (k : Continuous v) : Integrable (fun x => v x * u x ^ 2) μ := by
  simpa [sq, mul_assoc] using h.im (μ := μ) (k.mul h.1.continuous)
lemma Tst.i2 (h : Tst u) : Integrable (fun x => u x ^ 2) μ := by
  simpa [sq] using h.im (μ := μ) h.1.continuous
lemma Tst.idd (h : Tst u) (k : Tst v) (e) : Integrable (fun x => dd u e x * dd v e x) μ :=
  ((ddc h.1 e).mul (ddc k.1 e)).integrable_of_hasCompactSupport (dds k e).mul_left
lemma Tst.id2 (h : Tst u) (e) : Integrable (fun x => dd u e x ^ 2) μ := by
  simpa [sq] using h.idd (μ := μ) h e
end
def ee (k : Fin 3) : Space := EuclideanSpace.single k 1
def G3 (u : Space → ℝ) (x : Space) := ∑ k, dd u (ee k) x ^ 2
lemma G3n (u x) : 0 ≤ G3 u x := by unfold G3; /-> ⊢ 0 ≤ ∑ k, dd u (ee k) x ^ 2 -/ positivity
lemma G3c {u} (h : Sm u) : Continuous (G3 u) := continuous_finset_sum _ fun k _ => (ddc h _).pow 2
lemma Tst.g3 {u} (h : Tst u) : Integrable (G3 u) := integrable_finset_sum _ fun k _ => h.id2 _
lemma nsq (x y : Space) : ‖x-y‖^2 = ∑ k, (x k-y k)^2 := by simp [EuclideanSpace.norm_sq_eq]
lemma smn (c : Space) (d : ℝ) : Sm fun x : Space => ‖x-c‖^2+d := ((contDiff_id.sub contDiff_const).norm_sq ℝ).add contDiff_const
lemma ddrad (c x : Space) (d : ℝ) {f : ℝ → ℝ} {a} (h : HasDerivAt f a (‖x-c‖^2+d)) (k) :
    dd (fun x => f (‖x-c‖^2+d)) (ee k) x = a*(2*(x k-c k)) := by
  have := (h.comp_hasFDerivAt x ((((hasFDerivAt_id x).sub_const c).norm_sq).add_const d)).fderiv
  --> this : fderiv ℝ (f ∘ fun x => ‖id x - c‖ ^ 2 + d) x = a • 2 • (innerSL ℝ) (id x - c) ∘SL ContinuousLinearMap.id ℝ Space
  unfold dd; erw [this]; /-> ⊢ (a • 2 • (innerSL ℝ) (id x - c) ∘SL ContinuousLinearMap.id ℝ Space) (ee k) = a * (2 * (x.ofLp k - c.ofLp k)) -/ simp [ee, EuclideanSpace.inner_single_right]
lemma hardy0 {u : Space → ℝ} (h : Tst u) (c : Space) {d : ℝ} (hd : 0 < d) :
    ∫ x, (‖x-c‖^2+d)⁻¹ * u x^2 ≤ 4 * ∫ x, G3 u x := by
  let w := fun x : Space => (‖x-c‖^2+d)⁻¹
  have sw : Sm w := (smn c d).inv fun x => by positivity
  have sk (k) : Sm fun x : Space => x k - c k := by unfold Sm; /-> ⊢ ContDiff ℝ ↑⊤ fun x => x.ofLp k - c.ofLp k -/ fun_prop
  let s := fun k (x : Space) => w x * (x k-c k)
  have ss (k) : Sm (s k) := sw.mul (sk k)
  have t := h.mul h.1
  --> t : Tst fun x => u x * u x
  let F := fun k x => s k x * dd (fun x => u x*u x) (ee k) x + dd (s k) (ee k) x * (u x*u x)
  have hF (k) : Integrable (F k) ∧ ∫ x, F k x = 0 := by
    have a : Integrable fun x => s k x * dd (fun x => u x*u x) (ee k) x :=
      ((ss k).continuous.mul (ddc t.1 _)).integrable_of_hasCompactSupport (dds t _).mul_left
    have b := t.im (μ := volume) (ddc (ss k) (ee k))
    --> b : Integrable (fun x => dd (s k) (ee k) x * (u x * u x)) volume
    refine ⟨a.add b, ?_⟩
    --> ⊢ ∫ (x : Space), F k x = 0
    rw [integral_add a b, add_eq_zero_iff_eq_neg]
    --> ⊢ ∫ (a : Space), s k a * dd (fun x => u x * u x) (ee k) a = -∫ (a : Space), dd (s k) (ee k) a * (u a * u a)
    exact integral_mul_fderiv_eq_neg_fderiv_mul_of_integrable b a (t.im (ss k).continuous) (fun x _ => smd (ss k) x) (fun x _ => smd t.1 x)
  have iF := integrable_finset_sum Finset.univ fun k _ => (hF k).1
  --> iF : Integrable (fun a => ∑ i, F i a) volume
  calc _ ≤ ∫ x, (4*G3 u x + 2*∑ k, F k x) := integral_mono (h.iw sw.continuous) ((h.g3.const_mul 4).add (iF.const_mul 2)) fun x => ?_
    _ = _ := by rw [integral_add (h.g3.const_mul 4) (iF.const_mul 2), integral_const_mul 2, integral_finset_sum _ fun k _ => (hF k).1]; /-> ⊢ (∫ (a : Space), 4 * G3 u a) + 2 * ∑ i, ∫ (a : Space), F i a = 4 * ∫ (x : Space), G3 u x -/ simp [(hF _).2, integral_const_mul]
  --> x : Space  ⊢ w x * u x ^ 2 ≤ 4 * G3 u x + 2 * ∑ k, F k x
  have e (k) : dd (s k) (ee k) x = w x - 2*w x^2*(x k-c k)^2 := by
    have : dd (fun x : Space => x k-c k) (ee k) x = 1 := by
      unfold dd; erw [((EuclideanSpace.proj (𝕜 := ℝ) k).hasFDerivAt.sub_const (c k)).fderiv]; /-> ⊢ (EuclideanSpace.proj k) (ee k) = 1 -/ simp [ee]
    rw [ddmul sw (sk k), this, ddrad c x d (hasDerivAt_inv (by positivity)), ← inv_pow]; simp only [w]; /-> ⊢ (‖x - c‖ ^ 2 + d)⁻¹ * 1 + (x.ofLp k - c.ofLp k) * (-(‖x - c‖ ^ 2 + d)⁻¹ ^ 2 * (2 * (x.ofLp k - c.ofLp k))) = (‖x - c‖ ^ 2 + d)⁻¹ - 2 * (‖x - c‖ ^ 2 + d)⁻¹ ^ 2 * (x.ofLp k - c.ofLp k) ^ 2 -/ ring
  have a (k) : (2*w x-5*w x^2*(x k-c k)^2)*u x^2 ≤ 4*dd u (ee k) x^2+2*F k x := by
    simp only [F, e, ddmul h.1 h.1]; simp only [s]; /-> ⊢ … ≤ 4 * dd u (ee k) x ^ 2 + 2 * (w x * (x.ofLp k - c.ofLp k) * (u x * dd u (ee k) x + u x * dd u (ee k) x) + (w x - 2 * w x ^ 2 * (x.ofLp k - c.ofLp k) ^ 2) * (u x * u x)) -/ nlinarith [sq_nonneg (2*dd u (ee k) x+w x*(x k-c k)*u x)]
  have b : w x*‖x-c‖^2 ≤ 1 := by rw [inv_mul_le_iff₀ (by positivity)]; /-> ⊢ ‖x - c‖ ^ 2 ≤ (‖x - c‖ ^ 2 + d) * 1 -/ linarith
  have b := mul_le_mul_of_nonneg_left b (show 0 ≤ w x*u x^2 by positivity)
  --> b : w x * u x ^ 2 * (w x * ‖x - c‖ ^ 2) ≤ w x * u x ^ 2 * 1
  change w x*_ ≤ _
  simp only [nsq, G3, Fin.sum_univ_three] at b ⊢
  --> b : w x * u x ^ 2 * (w x * ((x.ofLp 0 - c.ofLp 0) ^ 2 + (x.ofLp 1 - c.ofLp 1) ^ 2 + (x.ofLp 2 - c.ofLp 2) ^ 2)) ≤ w x * u x ^ 2 * 1
  --> ⊢ w x * u x ^ 2 ≤ 4 * (dd u (ee 0) x ^ 2 + dd u (ee 1) x ^ 2 + dd u (ee 2) x ^ 2) + 2 * (F 0 x + F 1 x + F 2 x)
  linarith [a 0, a 1, a 2]
lemma hardy {u : Space → ℝ} (h : Tst u) (c : Space) :
    Integrable (fun x => (‖x-c‖^2)⁻¹ * u x^2) ∧ ∫ x, (‖x-c‖^2)⁻¹ * u x^2 ≤ 4 * ∫ x, G3 u x := by
  have cu := h.1.continuous.measurable
  --> cu : Measurable u
  have m : AEStronglyMeasurable (fun x => (‖x-c‖^2)⁻¹ * u x^2) := Measurable.aestronglyMeasurable (by fun_prop)
  have p : 0 ≤ᵐ[volume] (fun x => (‖x-c‖^2)⁻¹ * u x^2) := .of_forall fun x => by dsimp; /-> x : Space  ⊢ 0 ≤ (‖x - c‖ ^ 2)⁻¹ * u x ^ 2 -/ positivity
  have k : ∫⁻ x, ENNReal.ofReal ((‖x-c‖^2)⁻¹ * u x^2) ≤ ENNReal.ofReal (4 * ∫ x, G3 u x) := by
    refine le_trans (le_of_eq (lintegral_congr_ae ?_)) ((lintegral_liminf_le (u := Filter.atTop) (f := fun (n:ℕ) x => ENNReal.ofReal ((‖x-c‖^2+1/(n+1))⁻¹ * u x^2)) (by fun_prop)).trans ?_)
    --> ⊢ (fun x => …) =ᵐ[volume] fun a => Filter.liminf (fun i => ENNReal.ofReal ((‖a - c‖ ^ 2 + 1 / (↑i + 1))⁻¹ * u a ^ 2)) Filter.atTop
    · filter_upwards [Measure.ae_ne volume c] with x hx
      --> x : Space;  hx : x ≠ c
      --> ⊢ … = Filter.liminf (fun i => ENNReal.ofReal ((‖x - c‖ ^ 2 + 1 / (↑i + 1))⁻¹ * u x ^ 2)) Filter.atTop
      refine (Filter.Tendsto.liminf_eq (ENNReal.tendsto_ofReal ((Filter.Tendsto.inv₀ ?_ (by simpa [sub_eq_zero])).mul_const _))).symm
      --> ⊢ Filter.Tendsto (fun i => ‖x - c‖ ^ 2 + 1 / (↑i + 1)) Filter.atTop (nhds (‖x - c‖ ^ 2))
      simpa using tendsto_one_div_add_atTop_nhds_zero_nat.const_add (‖x-c‖^2)
    --> ⊢ Filter.liminf (fun i => ∫⁻ (a : Space), ENNReal.ofReal ((‖a - c‖ ^ 2 + 1 / (↑i + 1))⁻¹ * u a ^ 2)) Filter.atTop ≤ …
    · refine Filter.liminf_le_of_frequently_le' (.of_forall fun n => ?_)
      --> n : ℕ  ⊢ ∫⁻ (a : Space), ENNReal.ofReal ((‖a - c‖ ^ 2 + 1 / (↑n + 1))⁻¹ * u a ^ 2) ≤ …
      rw [← ofReal_integral_eq_lintegral_ofReal]
      --> ⊢ ENNReal.ofReal (∫ (x : Space), (‖x - c‖ ^ 2 + 1 / (↑n + 1))⁻¹ * u x ^ 2) ≤ …
      · exact ENNReal.ofReal_le_ofReal (hardy0 h c (by positivity))
      --> ⊢ Integrable (fun a => (‖a - c‖ ^ 2 + 1 / (↑n + 1))⁻¹ * u a ^ 2) volume
      · exact h.iw ((smn c _).continuous.inv₀ fun x => by positivity)
      --> ⊢ 0 ≤ᵐ[volume] fun a => (‖a - c‖ ^ 2 + 1 / (↑n + 1))⁻¹ * u a ^ 2
      · exact .of_forall fun x => by dsimp; /-> x : Space  ⊢ 0 ≤ (‖x - c‖ ^ 2 + 1 / (↑n + 1))⁻¹ * u x ^ 2 -/ positivity
  refine ⟨⟨m, (hasFiniteIntegral_iff_ofReal p).2 (k.trans_lt ENNReal.ofReal_lt_top)⟩, ?_⟩
  --> ⊢ ∫ (x : Space), (‖x - c‖ ^ 2)⁻¹ * u x ^ 2 ≤ 4 * ∫ (x : Space), G3 u x
  rw [integral_eq_lintegral_of_nonneg_ae p m]
  --> ⊢ (∫⁻ (a : Space), ENNReal.ofReal ((‖a - c‖ ^ 2)⁻¹ * u a ^ 2)).toReal ≤ 4 * ∫ (x : Space), G3 u x
  exact ENNReal.toReal_le_of_le_ofReal (mul_nonneg (by norm_num) (integral_nonneg (G3n u))) k
/-- integrable, with given integral -/
def HI {X : Type} [MeasureSpace X] (f : X → ℝ) (a : ℝ) := Integrable f ∧ ∫ x, f x = a
section
variable {X : Type} [MeasureSpace X] {f g : X → ℝ} {a b : ℝ}
lemma hi (h : Integrable f) : HI f (∫ x, f x) := ⟨h, rfl⟩
lemma HI.add (h : HI f a) (k : HI g b) : HI (fun x => f x+g x) (a+b) := ⟨h.1.add k.1, by rw [integral_add h.1 k.1, h.2, k.2]⟩
lemma HI.mul (h : HI f a) (c : ℝ) : HI (fun x => c*f x) (c*a) := ⟨h.1.const_mul c, by rw [integral_const_mul, h.2]⟩
lemma HI.sum {ι : Type} (s : Finset ι) {f : ι → X → ℝ} {a : ι → ℝ} (h : ∀ i, HI (f i) (a i)) : HI (fun x => ∑ i ∈ s, f i x) (∑ i ∈ s, a i) := …  -- left out, as it's much like another proof
lemma HI.le (h : HI f a) (k : HI g b) (l : ∀ x, f x ≤ g x) : a ≤ b := h.2 ▸ k.2 ▸ integral_mono h.1 k.1 l
lemma HI.lea (h : HI f a) (k : HI g b) (l : ∀ᵐ x, f x ≤ g x) : a ≤ b := h.2 ▸ k.2 ▸ integral_mono_ae h.1 k.1 l
lemma HI.cg (h : HI f a) (l : ∀ x, f x = g x) : HI g a := funext l ▸ h
end
lemma coul3 {u : Space → ℝ} (h : Tst u) (c : Space) :
    Integrable (fun x => ‖x-c‖⁻¹ * u x^2) ∧ ∫ x, ‖x-c‖⁻¹ * u x^2 ≤ ∫ x, (1/1000*G3 u x+1000*u x^2) := by
  have cu := h.1.continuous.measurable
  --> cu : Measurable u
  have a := ((hi (hardy h c).1).mul (1/4000)).add ((hi h.i2).mul 1000)
  --> a : HI (fun x => 1 / 4000 * ((‖x - c‖ ^ 2)⁻¹ * u x ^ 2) + 1000 * u x ^ 2) ((1 / 4000 * ∫ (x : Space), (‖x - c‖ ^ 2)⁻¹ * u x ^ 2) + 1000 * ∫ (x : Space), u x ^ 2)
  have l (x) : ‖x-c‖⁻¹ * u x^2 ≤ 1/4000*((‖x-c‖^2)⁻¹*u x^2)+1000*u x^2 := by
    rw [← inv_pow]; /-> ⊢ ‖x - c‖⁻¹ * u x ^ 2 ≤ 1 / 4000 * (‖x - c‖⁻¹ ^ 2 * u x ^ 2) + 1000 * u x ^ 2 -/ nlinarith [sq_nonneg ((‖x-c‖⁻¹-2000)*u x)]
  have i : Integrable (fun x => ‖x-c‖⁻¹ * u x^2) := a.1.mono' (Measurable.aestronglyMeasurable (by fun_prop)) (.of_forall fun x => by rw [Real.norm_of_nonneg (by positivity)]; /-> x : Space  ⊢ ‖x - c‖⁻¹ * u x ^ 2 ≤ 1 / 4000 * ((‖x - c‖ ^ 2)⁻¹ * u x ^ 2) + 1000 * u x ^ 2 -/ exact l x)
  refine ⟨i, ?_⟩
  --> ⊢ ∫ (x : Space), ‖x - c‖⁻¹ * u x ^ 2 ≤ ∫ (x : Space), 1 / 1000 * G3 u x + 1000 * u x ^ 2
  rw [(((hi h.g3).mul _).add ((hi h.i2).mul _)).2]
  --> ⊢ ∫ (x : Space), ‖x - c‖⁻¹ * u x ^ 2 ≤ (1 / 1000 * ∫ (x : Space), G3 u x) + 1000 * ∫ (x : Space), u x ^ 2
  linarith [(hi i).le a l, (hardy h c).2]
abbrev Cf (n : ℕ) := Fin n → Space
variable {n : ℕ}
def ins (i : Fin (n+1)) (y : Space) (z : Cf n) : Cf (n+1) := Fin.insertNth i y z
@[simp] lemma ins1 (i : Fin (n+1)) (y z) : ins i y z i = y := by simp [ins]
@[simp] lemma ins2 (i : Fin (n+1)) (y z j) : ins i y z (i.succAbove j) = z j := by simp [ins]
lemma insI (i : Fin (n+1)) (F : Cf (n+1) → ℝ) : Integrable (fun p : Space × Cf n => F (ins i p.1 p.2)) (volume.prod volume) ↔ Integrable F := …  -- left out, as it's much like another proof
lemma insE (i : Fin (n+1)) (F : Cf (n+1) → ℝ) : ∫ p : Space × Cf n, F (ins i p.1 p.2) ∂(volume.prod volume) = ∫ x, F x :=
  (volume_preserving_piFinSuccAbove (fun _ => Space) i).symm.integral_comp' F
lemma HI.s1 {F : Cf (n+1) → ℝ} {a} (h : HI F a) (i) : HI (fun z => ∫ y, F (ins i y z)) a :=
  have k := (insI i F).2 h.1
  ⟨k.integral_prod_right, by rw [← h.2, ← insE i, integral_prod_symm _ k]⟩
lemma HI.s2 {F : Cf (n+1) → ℝ} {a} (h : HI F a) (i) : HI (fun y => ∫ z, F (ins i y z)) a :=
  have k := (insI i F).2 h.1
  ⟨k.integral_prod_left, by rw [← h.2, ← insE i, integral_prod _ k]⟩
lemma insU (i : Fin (n+1)) (y w z) : Function.update (ins i w z) i y = ins i y z := by simp [ins]
lemma insS (i : Fin (n+1)) : ContDiff ℝ (⊤:ℕ∞) fun p : Space × Cf n => ins i p.1 p.2 := by
  rw [contDiff_pi, Fin.forall_iff_succAbove i]; simp only [ins1, ins2]; exact ⟨by fun_prop, fun j => by fun_prop⟩
lemma Tst.s1 {u : Cf (n+1) → ℝ} (h : Tst u) (i z) : Tst fun y => u (ins i y z) :=
  ⟨h.1.comp ((insS i).comp (contDiff_id.prodMk contDiff_const)), .intro (h.2.image (continuous_apply i)) fun y hy => by
    --> ⊢ u (ins i y z) = 0
    by_contra k; /-> k : ¬u (ins i y z) = 0  ⊢ False -/ exact hy ⟨_, subset_tsupport _ k, by simp⟩⟩
lemma Tst.s2 {u : Cf (n+1) → ℝ} (h : Tst u) (i y) : Tst fun z => u (ins i y z) :=
  ⟨h.1.comp ((insS i).comp (contDiff_const.prodMk contDiff_id)), .intro (h.2.image (f := fun x j => x (i.succAbove j)) (by fun_prop)) fun y hy => by
    --> ⊢ u (ins i y✝ y) = 0
    by_contra k; /-> k : ¬u (ins i y✝ y) = 0  ⊢ False -/ exact hy ⟨_, subset_tsupport _ k, by simp⟩⟩
def en (i : Fin n) (k : Fin 3) : Cf n := Pi.single i (ee k)
lemma ddl {E : Type} [NormedAddCommGroup E] [NormedSpace ℝ E] {u : E → ℝ} (h : Sm u) (e x) : dd u e x = deriv (fun t : ℝ => u (x+t•e)) 0 :=
  (smd h x).lineDeriv_eq_fderiv.symm
def Gi (i : Fin n) (u : Cf n → ℝ) (x : Cf n) := ∑ k, dd u (en i k) x^2
lemma Tst.gi {u : Cf n → ℝ} (h : Tst u) (i) : Integrable (Gi i u) := integrable_finset_sum _ fun k _ => h.id2 _
lemma Gs1 {u : Cf (n+1) → ℝ} (h : Tst u) (i y z) : Gi i u (ins i y z) = G3 (fun y => u (ins i y z)) y := by
  refine Finset.sum_congr rfl fun k _ => ?_
  --> k : Fin 3;  x✝ : k ∈ Finset.univ
  --> ⊢ dd u (en i k) (ins i y z) ^ 2 = dd (fun y => u (ins i y z)) (ee k) y ^ 2
  rw [ddl h.1, ddl (h.s1 i z).1]; congr 2; funext t; congr 1
  --> t : ℝ  ⊢ ins i y z + t • en i k = ins i (y + t • ee k) z
  rw [funext_iff, Fin.forall_iff_succAbove i]; /-> ⊢ (ins i y z + t • en i k) i = ins i (y + t • ee k) z i ∧ ∀ (i_1 : Fin n), (ins i y z + t • en i k) (i.succAbove i_1) = ins i (y + t • ee k) z (i.succAbove i_1) -/ simp [en]
lemma Gs2 {u : Cf (n+1) → ℝ} (h : Tst u) (i : Fin (n+1)) (j y z) : Gi (i.succAbove j) u (ins i y z) = Gi j (fun z => u (ins i y z)) z := by
  refine Finset.sum_congr rfl fun k _ => ?_
  --> k : Fin 3;  x✝ : k ∈ Finset.univ
  --> ⊢ dd u (en (i.succAbove j) k) (ins i y z) ^ 2 = dd (fun z => u (ins i y z)) (en j k) z ^ 2
  rw [ddl h.1, ddl (h.s2 i y).1]; congr 2; funext t; congr 1
  --> t : ℝ  ⊢ ins i y z + t • en (i.succAbove j) k = ins i y (z + t • en j k)
  rw [funext_iff, Fin.forall_iff_succAbove i]; /-> ⊢ (ins i y z + t • en (i.succAbove j) k) i = ins i y (z + t • en j k) i ∧ ∀ (i_1 : Fin n), (ins i y z + t • en (i.succAbove j) k) (i.succAbove i_1) = ins i y (z + t • en j k) (i.succAbove i_1) -/ simp [en, Pi.single_apply]
lemma coulN {u : Cf (n+1) → ℝ} (h : Tst u) (i) (c : Cf (n+1) → Space) (hc : Measurable c) (e : ∀ z, ∃ w, ∀ y, c (ins i y z) = w) :
    Integrable (fun x => ‖x i-c x‖⁻¹*u x^2) ∧ ∫ x, ‖x i-c x‖⁻¹*u x^2 ≤ 1/1000*(∫ x, Gi i u x)+1000*∫ x, u x^2 := by
  choose w e using e
  --> w : Cf n → Space;  e : ∀ (z : Cf n) (y : Space), c (ins i y z) = w z
  have cu := h.1.continuous.measurable
  --> cu : Measurable u
  have a := (((hi (h.gi i)).mul (1/1000)).add ((hi h.i2).mul 1000)).s1 i
  --> a : HI (fun z => ∫ (y : Space), 1 / 1000 * Gi i u (ins i y z) + 1000 * u (ins i y z) ^ 2) ((1 / 1000 * ∫ (x : Cf (n + 1)), Gi i u x) + 1000 * ∫ (x : Cf (n + 1)), u x ^ 2)
  have m := ((show Measurable (fun x => ‖x i-c x‖⁻¹*u x^2) by fun_prop).comp (insS i).continuous.measurable).aestronglyMeasurable (μ := volume.prod volume)
  --> m : AEStronglyMeasurable ((fun x => ‖x i - c x‖⁻¹ * u x ^ 2) ∘ fun p => ins i p.1 p.2) (volume.prod volume)
  have I : Integrable (fun x => ‖x i-c x‖⁻¹*u x^2) := by
    refine (insI i _).1 ((integrable_prod_iff' m).2 ⟨.of_forall fun z => ?_, a.1.mono' m.prod_swap.norm.integral_prod_right' (.of_forall fun z => ?_)⟩)
    --> z : Cf n
    --> ⊢ Integrable (fun x => ((fun x => ‖x i - c x‖⁻¹ * u x ^ 2) ∘ fun p => ins i p.1 p.2) (x, z)) volume
    · simpa [e] using (coul3 (h.s1 i z) (w z)).1
    --> z : Cf n
    --> ⊢ ‖∫ (x : Space), ‖((fun x => ‖x i - c x‖⁻¹ * u x ^ 2) ∘ fun p => ins i p.1 p.2) (x, z)‖‖ ≤ ∫ (y : Space), 1 / 1000 * Gi i u (ins i y z) + 1000 * u (ins i y z) ^ 2
    · rw [Real.norm_of_nonneg (by positivity)]; /-> ⊢ ∫ (x : Space), ‖((fun x => ‖x i - c x‖⁻¹ * u x ^ 2) ∘ fun p => ins i p.1 p.2) (x, z)‖ ≤ ∫ (y : Space), 1 / 1000 * Gi i u (ins i y z) + 1000 * u (ins i y z) ^ 2 -/ simpa [e, Gs1 h] using (coul3 (h.s1 i z) (w z)).2
  exact ⟨I, ((hi I).s1 i).le a fun z => by simpa [e, Gs1 h] using (coul3 (h.s1 i z) (w z)).2⟩
def KK (u : Cf n → ℝ) (i : Fin n) := 1/1000*(∫ x, Gi i u x)+1000*∫ x, u x^2
def Vn (y : Space) := (nuclei.map fun n => n.1/‖y-n.2‖).sum
lemma VnB {X : Type} [MeasureSpace X] (y : X → Space) (w : X → ℝ) (K : ℝ) (h : ∀ c, Integrable (fun x => ‖y x-c‖⁻¹*w x) ∧ ∫ x, ‖y x-c‖⁻¹*w x ≤ K) :
    Integrable (fun x => Vn (y x)*w x) ∧ ∫ x, Vn (y x)*w x ≤ 16*K := by
  have k (a b c d e : Space) (V : X → ℝ) (hV : ∀ x, V x = ([((3:ℝ),a),(7,b),(4,c),(1,d),(1,e)].map fun n => n.1/‖y x-n.2‖).sum) : Integrable (fun x => V x*w x) ∧ ∫ x, V x*w x ≤ 16*K := by
    have := ((((((hi (h a).1).mul 3).add ((hi (h b).1).mul 7)).add ((hi (h c).1).mul 4)).add (hi (h d).1)).add (hi (h e).1)).cg (g := fun x => V x*w x) (fun x => by simp [hV]; /-> x : X  ⊢ 3 * (‖y x - a‖⁻¹ * w x) + 7 * (‖y x - b‖⁻¹ * w x) + 4 * (‖y x - c‖⁻¹ * w x) + ‖y x - d‖⁻¹ * w x + ‖y x - e‖⁻¹ * w x = (3 / ‖y x - a‖ + (7 / ‖y x - b‖ + (4 / ‖y x - c‖ + (‖y x - d‖⁻¹ + ‖y x - e‖⁻¹)))) * w x -/ ring)
    --> this : HI (fun x => V x * w x) (((((3 * ∫ (x : X), ‖y x - a‖⁻¹ * w x) + 7 * ∫ (x : X), ‖y x - b‖⁻¹ * w x) + 4 * ∫ (x : X), ‖y x - c‖⁻¹ * w x) + ∫ (x : X), ‖y x - d‖⁻¹ * w x) + ∫ (x : X), ‖y x - e‖⁻¹ * w x)
    exact ⟨this.1, by linarith [this.2, (h a).2, (h b).2, (h c).2, (h d).2, (h e).2]⟩
  exact k _ _ _ _ _ _ fun x => rfl
lemma Tst.vn {u : Cf (n+1) → ℝ} (h : Tst u) (i) : Integrable (fun x => Vn (x i)*u x^2) ∧ ∫ x, Vn (x i)*u x^2 ≤ 16*KK u i :=
  VnB _ _ _ fun c => coulN h i (fun _ => c) measurable_const fun _ => ⟨c, fun _ => rfl⟩
lemma Tst.rep {u : Cf (n+1) → ℝ} (h : Tst u) (i j) : Integrable (fun x => ‖x i-x j‖⁻¹*u x^2) := by
  revert j; rw [Fin.forall_iff_succAbove i]
  --> ⊢ Integrable (fun x => ‖x i - x i‖⁻¹ * u x ^ 2) volume ∧ ∀ (i_1 : Fin n), Integrable (fun x => ‖x i - x (i.succAbove i_1)‖⁻¹ * u x ^ 2) volume
  exact ⟨by simp, fun j => (coulN h i _ (measurable_pi_apply _) fun z => ⟨z j, by simp⟩).1⟩
def VV (x : Cf n) := 1/2*(∑ i, ∑ j, ‖x i-x j‖⁻¹) - ∑ i, Vn (x i) + nuclearRepulsion nuclei
lemma VVe (k) (x : Cf n) : (molecule n k nuclei).potential x = VV x := by
  have a (i j : Fin n) : ‖x i-x j‖⁻¹ = (if j < i then 1/‖x i-x j‖ else 0)+(if i<j then 1/‖x j-x i‖ else 0) := by
    rcases lt_trichotomy i j with h|h|h
    --> h : i < j
    · simp [h, h.not_gt, norm_sub_rev]
    --> h : i = j
    · simp [h]
    --> h : j < i
    · simp [h, h.not_gt]
  simp only [molecule, coulomb, VV, a, Finset.sum_add_distrib, Finset.sum_sub_distrib, Vn]
  --> ⊢ ∑ x_1, ∑ j < x_1, 1 / ‖x x_1 - x j‖ - ∑ x_1, (List.map (fun n => n.1 / ‖x x_1 - n.2‖) nuclei).sum + nuclearRepulsion nuclei = 1 / 2 * ((∑ x_1, ∑ x_2, if x_2 < x_1 then 1 / ‖x x_1 - x x_2‖ else 0) + ∑ x_1, ∑ x_2, if x_1 < x_2 then 1 / ‖x x_2 - x x_1‖ else 0) - ∑ x_1, (List.map (fun n => n.1 / ‖x x_1 - n.2‖) nuclei).sum + nuclearRepulsion nuclei
  rw [Finset.sum_comm (f := fun i j => if i<j then 1/‖x j-x i‖ else 0)]
  --> ⊢ … = 1 / 2 * (… + ∑ y, ∑ x_1, if x_1 < y then 1 / ‖x y - x x_1‖ else 0) - … + nuclearRepulsion nuclei
  simp only [← Finset.sum_filter, Finset.filter_gt_eq_Iio]; /-> ⊢ … = 1 / 2 * (∑ x_1, ∑ j < x_1, 1 / ‖x x_1 - x j‖ + ∑ x_1, ∑ j < x_1, 1 / ‖x x_1 - x j‖) - … + nuclearRepulsion nuclei -/ ring
lemma Tst.vv {u : Cf (n+1) → ℝ} (h : Tst u) : Integrable fun x => VV x*u x^2 :=
  (((((HI.sum .univ fun i => HI.sum .univ fun j => hi (h.rep i j)).mul (1/2)).add ((HI.sum .univ fun i => hi (h.vn i).1).mul (-1))).add ((hi h.i2).mul (nuclearRepulsion nuclei))).cg fun x => by simp only [VV, ← Finset.sum_mul]; ring).1
def ed (u : Cf n → ℝ) (x : Cf n) := 1/2*∑ i, Gi i u x + VV x*u x^2
def En (u : Cf n → ℝ) := ∫ x, ed u x
lemma Ene (k) (u : Cf n → ℝ) : (molecule n k nuclei).energy u = En u := by
  unfold Particles.energy En; congr 1; funext x; rw [VVe]
  --> x : Fin n → Space  ⊢ kinetic (molecule n k nuclei).mass u x + VV x * u x ^ 2 = ed u x
  simp only [kinetic, molecule, ed, Gi, dd, en, ee, ← Finset.sum_div]; /-> ⊢ (∑ i, ∑ i_1, (fderiv ℝ u x) (Pi.single i (EuclideanSpace.single i_1 1)) ^ 2) / (2 * 1) + VV x * u x ^ 2 = 1 / 2 * ∑ i, ∑ k, (fderiv ℝ u x) (Pi.single i (EuclideanSpace.single k 1)) ^ 2 + VV x * u x ^ 2 -/ ring
lemma Tst.he {u : Cf (n+1) → ℝ} (h : Tst u) : HI (ed u) (En u) := hi (((HI.sum .univ fun i => hi (h.gi i)).mul (1/2)).add (hi h.vv)).1
lemma stab (n) : ∃ M : ℝ, ∀ u : Cf (n+1) → ℝ, Tst u → M*∫ x, u x^2 ≤ En u := by
  refine ⟨nuclearRepulsion nuclei-16000*(n+1), fun u h => ?_⟩
  --> u : Cf (n + 1) → ℝ;  h : Tst u
  --> ⊢ (nuclearRepulsion nuclei - 16000 * (↑n + 1)) * ∫ (x : Cf (n + 1)), u x ^ 2 ≤ En u
  have a := ((((HI.sum .univ fun i => hi (h.gi i)).mul (1/2)).add ((HI.sum .univ fun i => hi (h.vn i).1).mul (-1))).add ((hi h.i2).mul (nuclearRepulsion nuclei))).le h.he fun x => by
    --> x : Cf (n + 1)
    --> ⊢ 1 / 2 * ∑ i, Gi i u x + -1 * ∑ i, Vn (x i) * u x ^ 2 + nuclearRepulsion nuclei * u x ^ 2 ≤ ed u x
    have : 0 ≤ (∑ i, ∑ j, ‖x i-x j‖⁻¹)*u x^2 := by positivity
    simp only [ed, VV, ← Finset.sum_mul]; /-> ⊢ 1 / 2 * ∑ i, Gi i u x + -1 * ((∑ i, Vn (x i)) * u x ^ 2) + nuclearRepulsion nuclei * u x ^ 2 ≤ 1 / 2 * ∑ i, Gi i u x + (1 / 2 * ∑ i, ∑ j, ‖x i - x j‖⁻¹ - ∑ i, Vn (x i) + nuclearRepulsion nuclei) * u x ^ 2 -/ linarith
  --> a : ((1 / 2 * ∑ i, ∫ (x : Cf (n + 1)), Gi i u x) + -1 * ∑ i, ∫ (x : Cf (n + 1)), Vn (x i) * u x ^ 2) + nuclearRepulsion nuclei * ∫ (x : Cf (n + 1)), u x ^ 2 ≤ En u
  have b := Finset.sum_le_sum (s := .univ) fun i _ => (h.vn i).2
  --> b : ∑ i, ∫ (x : Cf (n + 1)), Vn (x i) * u x ^ 2 ≤ ∑ i, 16 * KK u i
  have c : 0 ≤ ∑ i, ∫ x, Gi i u x := by unfold Gi; /-> ⊢ 0 ≤ ∑ i, ∫ (x : Cf (n + 1)), ∑ k, dd u (en i k) x ^ 2 -/ positivity
  simp [KK, ← Finset.mul_sum, Finset.sum_add_distrib] at b
  --> b : … ≤ 16 * ((1000⁻¹ * ∑ i, ∫ (x : Cf (n + 1)), Gi i u x) + (↑n + 1) * (1000 * ∫ (x : Cf (n + 1)), u x ^ 2))
  linarith
abbrev GE (n k : ℕ) := (molecule n k nuclei).groundEnergy
lemma Ensm {u : Cf n → ℝ} (h : Tst u) (c : ℝ) : En (fun x => c*u x) = c^2*En u := by
  unfold En; rw [← integral_const_mul]; congr 1; funext x
  --> x : Cf n  ⊢ ed (fun x => c * u x) x = c ^ 2 * ed u x
  simp only [ed, Gi, ddmul contDiff_const h.1]; simp [dd, mul_pow, ← Finset.mul_sum]; /-> ⊢ 2⁻¹ * (c ^ 2 * ∑ i, ∑ i_1, (fderiv ℝ u x) (en i i_1) ^ 2) + VV x * (c ^ 2 * u x ^ 2) = c ^ 2 * (2⁻¹ * ∑ i, ∑ k, (fderiv ℝ u x) (en i k) ^ 2 + VV x * u x ^ 2) -/ ring
lemma normed {u : Cf n → ℝ} {k} (h : Tst u) (p : Pauli k u) (z : 0 < ∫ x, u x^2) :
    ∃ v, (molecule n k nuclei).IsState v ∧ En v = (∫ x, u x^2)⁻¹*En u := by
  have t := h.mul (contDiff_const (c := (√(∫ x, u x^2))⁻¹))
  --> t : Tst fun x => (√(∫ (x : Cf n), u x ^ 2))⁻¹ * u x
  refine ⟨_, ⟨t.1, t.2, fun i j a b x => by simp [p i j a b x], ?_⟩, ?_⟩
  --> ⊢ ∫ (x : Fin n → Space), ((√(∫ (x : Cf n), u x ^ 2))⁻¹ * u x) ^ 2 = 1
  · simp [mul_pow, integral_const_mul, z.le, z.ne']
  --> ⊢ (En fun x => (√(∫ (x : Cf n), u x ^ 2))⁻¹ * u x) = (∫ (x : Cf n), u x ^ 2)⁻¹ * En u
  · simp [Ensm h, z.le]
lemma Tst.pos {u : Cf n → ℝ} (h : Tst u) {x} (z : u x ≠ 0) : 0 < ∫ x, u x^2 :=
  integral_pos_of_integrable_nonneg_nonzero (x := x) (h.1.continuous.pow 2) h.i2 (fun x => sq_nonneg _) (by simpa)
lemma GEle {u : Cf (n+1) → ℝ} {k} (h : Tst u) (p : Pauli k u) : GE (n+1) k*∫ x, u x^2 ≤ En u := by
  by_cases z : ∀ x, u x = 0
  --> z : ∀ (x : Cf (n + 1)), u x = 0
  · simp [funext z, En, ed, Gi, dd]
  --> z : ¬∀ (x : Cf (n + 1)), u x = 0
  obtain ⟨x, z⟩ := not_forall.1 z
  --> x : Cf (n + 1);  z : ¬u x = 0
  obtain ⟨v, s, e⟩ := normed h p (h.pos z)
  --> v : (Fin (n + 1) → Space) → ℝ;  s : (molecule (n + 1) k nuclei).IsState v
  --> e : En v = (∫ (x : Cf (n + 1)), u x ^ 2)⁻¹ * En u
  obtain ⟨M, m⟩ := stab n
  --> M : ℝ;  m : ∀ (u : Cf (n + 1) → ℝ), Tst u → M * ∫ (x : Cf (n + 1)), u x ^ 2 ≤ En u
  rw [← le_inv_mul_iff₀' (h.pos z), ← e]
  --> ⊢ GE (n + 1) k ≤ En v
  refine csInf_le ⟨M, ?_⟩ ⟨v, s, Ene _ _⟩
  --> ⊢ M ∈ lowerBounds ((molecule (n + 1) k nuclei).energy '' {ψ | (molecule (n + 1) k nuclei).IsState ψ})
  rintro _ ⟨w, s, rfl⟩; /-> w : (Fin (n + 1) → Space) → ℝ;  s : w ∈ {ψ | (molecule (n + 1) k nuclei).IsState ψ}  ⊢ M ≤ (molecule (n + 1) k nuclei).energy w -/ simpa [Ene, s.2.2.2] using m w ⟨s.1, s.2.1⟩
lemma exS (n k) : ∃ v, (molecule n k nuclei).IsState v := by
  let b : ContDiffBump (0:Space) := ⟨n+1, n+2, by positivity, by linarith⟩
  have t : Tst fun x : Cf n => ∏ i, b (x i) := by
    refine ⟨contDiff_prod fun i _ => b.contDiff.comp (contDiff_apply ℝ _ i), .intro (isCompact_univ_pi fun _ => b.hasCompactSupport) fun x hx => ?_⟩
    --> x : Cf n;  hx : x ∉ Set.univ.pi fun x => tsupport ↑b  ⊢ ∏ i, ↑b (x i) = 0
    by_contra k; /-> k : ¬∏ i, ↑b (x i) = 0  ⊢ False -/ exact hx fun i _ => subset_tsupport _ (Finset.prod_ne_zero_iff.1 k i (by simp))
  have t := t.mul (v := fun x => (Matrix.vandermonde fun i => x i 0).det) (by simp only [Sm, Matrix.det_apply', Matrix.vandermonde_apply]; /-> ⊢ ContDiff ℝ ↑⊤ fun x => ∑ σ, ↑↑(Equiv.Perm.sign σ) * ∏ i, (x (σ i)).ofLp 0 ^ ↑i -/ fun_prop)
  --> t : Tst fun x => (Matrix.vandermonde fun i => (x i).ofLp 0).det * ∏ i, ↑b (x i)
  refine (normed t (fun i j a _ x => ?_) (t.pos (x := fun i => EuclideanSpace.single 0 (i:ℝ)) (mul_ne_zero ?_ ?_))).imp fun _ h => h.1
  --> i j : Fin n;  a : i ≠ j;  x✝ : ↑i < k ↔ ↑j < k;  x : Fin n → Space
  --> ⊢ (Matrix.vandermonde fun i_1 => ((x ∘ ⇑(Equiv.swap i j)) i_1).ofLp 0).det * ∏ i_1, ↑b ((x ∘ ⇑(Equiv.swap i j)) i_1) = -((Matrix.vandermonde fun i => (x i).ofLp 0).det * ∏ i, ↑b (x i))
  · have := Matrix.det_permute (Equiv.swap i j) (Matrix.vandermonde fun i => x i 0)
    --> this : ((Matrix.vandermonde fun i => (x i).ofLp 0).submatrix (⇑(Equiv.swap i j)) id).det = ↑↑(Equiv.Perm.sign (Equiv.swap i j)) * (Matrix.vandermonde fun i => (x i).ofLp 0).det
    dsimp only [Function.comp]; erw [this, Equiv.prod_comp (Equiv.swap i j) fun i => b (x i)]; /-> ⊢ ↑↑(Equiv.Perm.sign (Equiv.swap i j)) * … * ∏ i, ↑b (x i) = -((Matrix.vandermonde fun i => (x i).ofLp 0).det * ∏ i, ↑b (x i)) -/ simp [a]
  --> ⊢ (Matrix.vandermonde fun i => (EuclideanSpace.single 0 ↑↑i).ofLp 0).det ≠ 0
  · rw [Matrix.det_vandermonde_ne_zero_iff]; intro i j; /-> i j : Fin n  ⊢ (fun i => (EuclideanSpace.single 0 ↑↑i).ofLp 0) i = (fun i => (EuclideanSpace.single 0 ↑↑i).ofLp 0) j → i = j -/ simp [Fin.ext_iff]
  --> ⊢ ∏ i, ↑b (EuclideanSpace.single 0 ↑↑i) ≠ 0
  · refine Finset.prod_ne_zero_iff.2 fun i _ => ?_
    --> i : Fin n;  x✝ : i ∈ Finset.univ
    rw [b.one_of_mem_closedBall]; /-> ⊢ 1 ≠ 0 -/ simp
    --> ⊢ EuclideanSpace.single 0 ↑↑i ∈ Metric.closedBall 0 b.rIn
    simp [b]; norm_cast; /-> ⊢ ↑i ≤ n + 1 -/ omega
lemma leGE {k a} (h : ∀ u : Cf n → ℝ, Tst u → Pauli k u → ∫ x, u x^2 = 1 → a ≤ En u) : a ≤ GE n k := by
  refine le_csInf (Set.Nonempty.image _ (exS n k)) ?_
  --> ⊢ ∀ b ∈ (molecule n k nuclei).energy '' {ψ | (molecule n k nuclei).IsState ψ}, a ≤ b
  rintro _ ⟨w, s, rfl⟩; rw [Ene]; /-> w : (Fin n → Space) → ℝ;  s : w ∈ {ψ | (molecule n k nuclei).IsState ψ}  ⊢ a ≤ En w -/ exact h w ⟨s.1, s.2.1⟩ s.2.2.1 s.2.2.2
lemma edins {u : Cf (n+1) → ℝ} (h : Tst u) (i y z) : ed u (ins i y z) = ed (fun z => u (ins i y z)) z + 1/2*Gi i u (ins i y z) + ((∑ j, ‖y-z j‖⁻¹)-Vn y)*u (ins i y z)^2 := by
  simp only [ed, VV, Fin.sum_univ_succAbove _ i, ins1, ins2, Gs2 h, Finset.sum_add_distrib, norm_sub_rev (z _) y, sub_self, norm_zero, inv_zero]; ring
end EA
end
end
section
open MeasureTheory
noncomputable section
namespace EA
variable {n : ℕ}
def TS (n : ℕ) : Submodule ℝ (Cf (n+1) → ℝ) where
  carrier := {u | Tst u}
  add_mem' a b := ⟨a.1.add b.1, a.2.add b.2⟩
  zero_mem' := ⟨contDiff_const, .zero⟩
  smul_mem' c u h := Tst.mul h (contDiff_const (c := c))
lemma ts (u : TS n) : Tst u.1 := u.2
def bd (a b : ℝ) (u v : Cf n → ℝ) (x : Cf n) := a*(1/2*(∑ i, ∑ k, dd u (en i k) x*dd v (en i k) x)+VV x*(u x*v x))+b*(u x*v x)
lemma bdi (a b) (u v : TS n) : Integrable (bd a b u.1 v.1) := by
  have := ((((hi (ts (u+v)).vv).mul (1/4)).add ((hi (ts (u-v)).vv).mul (-1/4))).cg (g := fun x => VV x*(u.1 x*v.1 x)) fun x => by simp; /-> x : Cf (n + 1)  ⊢ 4⁻¹ * (VV x * (↑u x + ↑v x) ^ 2) + -1 / 4 * (VV x * (↑u x - ↑v x) ^ 2) = VV x * (↑u x * ↑v x) -/ ring)
  --> this : HI (fun x => VV x * (↑u x * ↑v x)) ((1 / 4 * ∫ (x : Cf (n + 1)), VV x * ↑(u + v) x ^ 2) + -1 / 4 * ∫ (x : Cf (n + 1)), VV x * ↑(u - v) x ^ 2)
  exact (((((HI.sum .univ fun i => HI.sum .univ fun k => hi ((ts u).idd (ts v) (en i k))).mul _).add this).mul a).add ((hi ((ts v).im (ts u).1.continuous)).mul b)).1
lemma bds (a b) (u v : Cf n → ℝ) : bd a b u v = bd a b v u := by funext x; /-> x : Cf n  ⊢ bd a b u v x = bd a b v u x -/ simp only [bd, mul_comm]
lemma bda (a b) (u w v : TS n) : ∫ x, bd a b (u+w).1 v.1 x = (∫ x, bd a b u.1 v.1 x)+∫ x, bd a b w.1 v.1 x := by
  rw [← integral_add (bdi ..) (bdi ..)]; congr 1; funext x
  --> x : Cf (n + 1)  ⊢ bd a b (↑(u + w)) (↑v) x = bd a b (↑u) (↑v) x + bd a b (↑w) (↑v) x
  simp [bd, dd, fderiv_add (smd (ts u).1 x) (smd (ts w).1 x), add_mul, Finset.sum_add_distrib]; ring
lemma bdm (a b) (c : ℝ) (u v : TS n) : ∫ x, bd a b (c•u).1 v.1 x = c*∫ x, bd a b u.1 v.1 x := by
  rw [← integral_const_mul]; congr 1; funext x
  --> x : Cf (n + 1)  ⊢ bd a b (↑(c • u)) (↑v) x = c * bd a b (↑u) (↑v) x
  simp [bd, dd, fderiv_const_smul (smd (ts u).1 x), mul_assoc, ← Finset.mul_sum]; /-> ⊢ a * (2⁻¹ * (c * ∑ i, ∑ i_1, (fderiv ℝ (↑u) x) (en i i_1) * (fderiv ℝ (↑v) x) (en i i_1)) + VV x * (c * (↑u x * ↑v x))) + b * (c * (↑u x * ↑v x)) = c * (a * (2⁻¹ * ∑ i, ∑ k, (fderiv ℝ (↑u) x) (en i k) * (fderiv ℝ (↑v) x) (en i k) + VV x * (↑u x * ↑v x)) + b * (↑u x * ↑v x)) -/ ring
def BB (a b : ℝ) : TS n →ₗ[ℝ] TS n →ₗ[ℝ] ℝ := LinearMap.mk₂ ℝ (fun u v => ∫ x, bd a b u.1 v.1 x) (bda a b) (bdm a b)
  (fun u v w => by simp only [bds a b u.1]; apply bda) (fun c u v => by simp only [bds a b u.1]; /-> ⊢ ∫ (x : Cf (n + 1)), bd a b (↑(c • v)) (↑u) x = c • ∫ (x : Cf (n + 1)), bd a b (↑v) (↑u) x -/ apply bdm)
lemma BBe (a b) (u v : TS n) : BB a b u v = ∫ x, bd a b u.1 v.1 x := rfl
lemma BBs (a b) (u v : TS n) : BB a b u v = BB a b v u := by rw [BBe, BBe, bds]
lemma BBd (a b) (u : TS n) : BB a b u u = a*En u.1+b*∫ x, u.1 x^2 :=
  ((((ts u).he.mul a).add ((hi (ts u).i2).mul b)).cg fun x => by simp [bd, ed, Gi, sq]).2
def pe (i j : Fin n) : Cf n ≃L[ℝ] Cf n := (LinearEquiv.funCongrLeft ℝ Space (Equiv.swap i j)).toContinuousLinearEquiv
def sw (i j : Fin (n+1)) : TS n →ₗ[ℝ] TS n where
  toFun u := ⟨u.1 ∘ pe i j, (ts u).1.comp (pe i j).contDiff, (ts u).2.comp_homeomorph (pe i j).toHomeomorph⟩
  map_add' _ _ := rfl
  map_smul' _ _ := rfl
lemma swe (i j) (u : TS n) (x) : (sw i j u).1 x = u.1 (x ∘ Equiv.swap i j) := rfl
lemma swc (i j) (u : TS n) : sw i j u = sw j i u := by ext x; /-> x : Cf (n + 1)  ⊢ ↑((sw i j) u) x = ↑((sw j i) u) x -/ simp only [swe, Equiv.swap_comm]
lemma sww (i j) (u : TS n) : sw i j (sw i j u) = u := by ext x; /-> x : Cf (n + 1)  ⊢ ↑((sw i j) ((sw i j) u)) x = ↑u x -/ simp [swe, Function.comp_def]
lemma swj (i j a b) (u : TS n) : sw i j (sw a b u) = sw (Equiv.swap i j a) (Equiv.swap i j b) (sw i j u) := by
  ext x; simp only [swe]; refine congrArg u.1 ?_; funext k; simp only [Function.comp]; /-> x : Cf (n + 1);  k : Fin (n + 1)  ⊢ x ((Equiv.swap i j) ((Equiv.swap a b) k)) = x ((Equiv.swap ((Equiv.swap i j) a) ((Equiv.swap i j) b)) ((Equiv.swap i j) k)) -/ rw [(Equiv.swap i j).injective.swap_apply]
lemma BBp (a b i j) (u v : TS n) : BB a b (sw i j u) (sw i j v) = BB a b u v := by
  have d (u : TS n) (l k x) : dd (sw i j u).1 (en l k) x = dd u.1 (en (Equiv.swap i j l) k) (x ∘ Equiv.swap i j) := by
    rw [ddl (ts _).1, ddl (ts _).1]; congr 1; funext t; rw [swe]; refine congrArg u.1 ?_; funext m
    --> t : ℝ;  m : Fin (n + 1)
    --> ⊢ ((x + t • en l k) ∘ ⇑(Equiv.swap i j)) m = (x ∘ ⇑(Equiv.swap i j) + t • en ((Equiv.swap i j) l) k) m
    simp [en, Pi.single_apply, Equiv.swap_apply_eq_iff]
  have V (x : Cf (n+1)) : VV (x ∘ Equiv.swap i j) = VV x := by
    unfold VV; congr 2
    --> ⊢ 1 / 2 * ∑ i_1, ∑ j_1, ‖(x ∘ ⇑(Equiv.swap i j)) i_1 - (x ∘ ⇑(Equiv.swap i j)) j_1‖⁻¹ = 1 / 2 * ∑ i, ∑ j, ‖x i - x j‖⁻¹
    · congr 1; /-> ⊢ ∑ i_1, ∑ j_1, ‖(x ∘ ⇑(Equiv.swap i j)) i_1 - (x ∘ ⇑(Equiv.swap i j)) j_1‖⁻¹ = ∑ i, ∑ j, ‖x i - x j‖⁻¹ -/ exact Fintype.sum_equiv (Equiv.swap i j) _ _ fun _ => Fintype.sum_equiv (Equiv.swap i j) _ _ fun _ => rfl
    --> ⊢ ∑ i_1, Vn ((x ∘ ⇑(Equiv.swap i j)) i_1) = ∑ i, Vn (x i)
    · exact Fintype.sum_equiv (Equiv.swap i j) _ _ fun _ => rfl
  rw [BBe, BBe, ← (volume_measurePreserving_piCongrLeft (fun _ => Space) (Equiv.swap i j)).symm.integral_comp' (bd a b u.1 v.1)]
  --> ⊢ ∫ (x : Cf (n + 1)), bd a b (↑((sw i j) u)) (↑((sw i j) v)) x = ∫ (x : Fin (n + 1) → Space), bd a b (↑u) (↑v) ((MeasurableEquiv.piCongrLeft (fun x => Space) (Equiv.swap i j)).symm x)
  congr 1; funext x; change _ = bd a b u.1 v.1 (x ∘ Equiv.swap i j)
  --> x : Cf (n + 1)  ⊢ bd a b (↑((sw i j) u)) (↑((sw i j) v)) x = bd a b (↑u) (↑v) (x ∘ ⇑(Equiv.swap i j))
  simp only [bd, d, V, swe]; congr 4; /-> ⊢ ∑ x_1, ∑ x_2, dd (↑u) (en ((Equiv.swap i j) x_1) x_2) (x ∘ ⇑(Equiv.swap i j)) * dd (↑v) (en ((Equiv.swap i j) x_1) x_2) (x ∘ ⇑(Equiv.swap i j)) = ∑ i_1, ∑ k, dd (↑u) (en i_1 k) (x ∘ ⇑(Equiv.swap i j)) * dd (↑v) (en i_1 k) (x ∘ ⇑(Equiv.swap i j)) -/ exact Fintype.sum_equiv (Equiv.swap i j) _ _ fun _ => rfl
attribute [irreducible] BB sw
def Anti (S : Finset (Fin (n+1))) (u : TS n) := ∀ i ∈ S, ∀ j ∈ S, i ≠ j → sw i j u = -u
def LL (a : Fin (n+1)) (S : Finset (Fin (n+1))) (u : TS n) := u - ∑ j ∈ S, sw a j u
lemma LL1 {a S} {u : TS n} (ha : a ∉ S) (h : Anti S u) : Anti (insert a S) (LL a S u) := by
  have k (j) (hj : j ∈ S) : sw a j (LL a S u) = -LL a S u := by
    have : ∑ l ∈ S.erase j, sw a j (sw a l u) = ∑ l ∈ S.erase j, -sw a l u := Finset.sum_congr rfl fun l hl => by
      --> l : Fin (n + 1);  hl : l ∈ S.erase j  ⊢ (sw a j) ((sw a l) u) = -(sw a l) u
      obtain ⟨p, q⟩ := Finset.mem_erase.1 hl
      --> p : l ≠ j;  q : l ∈ S
      have := swj a l l j u
      --> this : (sw a l) ((sw l j) u) = (sw ((Equiv.swap a l) l) ((Equiv.swap a l) j)) ((sw a l) u)
      rw [h l q j hj p, Equiv.swap_apply_right, Equiv.swap_apply_of_ne_of_ne (by grind) p.symm, map_neg] at this
      --> this : -(sw a l) u = (sw a j) ((sw a l) u)
      exact this.symm
    rw [LL, ← Finset.add_sum_erase _ _ hj, map_sub, map_add, map_sum, this, sww, Finset.sum_neg_distrib]; /-> ⊢ (sw a j) u - (u + -∑ x ∈ S.erase j, (sw a x) u) = -(u - ((sw a j) u + ∑ x ∈ S.erase j, (sw a x) u)) -/ abel
  intro i hi j hj ne
  --> i : Fin (n + 1);  hi : i ∈ insert a S;  j : Fin (n + 1);  hj : j ∈ insert a S;  ne : i ≠ j
  --> ⊢ (sw i j) (LL a S u) = -LL a S u
  rw [Finset.mem_insert] at hi hj
  --> hi : i = a ∨ i ∈ S;  hj : j = a ∨ j ∈ S
  rcases hi with rfl|hi <;> rcases hj with rfl|hj
  --> ne : j ≠ j;  ha : j ∉ S;  k : ∀ j_1 ∈ S, (sw j j_1) (LL j S u) = -LL j S u
  --> ⊢ (sw j j) (LL j S u) = -LL j S u
  · exact (ne rfl).elim
  --> ha : i ∉ S;  k : ∀ j ∈ S, (sw i j) (LL i S u) = -LL i S u;  hj : j ∈ S
  --> ⊢ (sw i j) (LL i S u) = -LL i S u
  · exact k j hj
  --> hi : i ∈ S;  ha : j ∉ S;  k : ∀ j_1 ∈ S, (sw j j_1) (LL j S u) = -LL j S u
  --> ⊢ (sw i j) (LL j S u) = -LL j S u
  · rw [swc]; /-> ⊢ (sw j i) (LL j S u) = -LL j S u -/ exact k i hi
  --> hi : i ∈ S;  hj : j ∈ S
  · have := swj a i a j (LL a S u)
    --> this : (sw a i) ((sw a j) (LL a S u)) = (sw ((Equiv.swap a i) a) ((Equiv.swap a i) j)) ((sw a i) (LL a S u))
    rw [Equiv.swap_apply_left, Equiv.swap_apply_of_ne_of_ne (by grind) ne.symm, k j hj, map_neg, k i hi, map_neg] at this
    --> this : - -LL a S u = -(sw i j) (LL a S u)
    exact (neg_injective this).symm
lemma LL2 {a S T} {u : TS n} (ha : ∀ i ∈ T, i ≠ a ∧ i ∉ S) (h : Anti T u) : Anti T (LL a S u) := by
  intro i hi j hj ne
  --> i : Fin (n + 1);  hi : i ∈ T;  j : Fin (n + 1);  hj : j ∈ T;  ne : i ≠ j
  --> ⊢ (sw i j) (LL a S u) = -LL a S u
  have : ∑ l ∈ S, sw i j (sw a l u) = ∑ l ∈ S, -sw a l u := Finset.sum_congr rfl fun l hl => by
    --> l : Fin (n + 1);  hl : l ∈ S  ⊢ (sw i j) ((sw a l) u) = -(sw a l) u
    rw [swj, h i hi j hj ne, map_neg, Equiv.swap_apply_of_ne_of_ne (by grind) (by grind), Equiv.swap_apply_of_ne_of_ne (by grind) (by grind)]
  rw [LL, map_sub, map_sum, this, h i hi j hj ne, Finset.sum_neg_distrib]; /-> ⊢ -u - -∑ x ∈ S, (sw a x) u = -(u - ∑ j ∈ S, (sw a j) u) -/ abel
lemma LL3 {a S} {u : TS n} (ha : a ∉ S) (h : Anti S u) (p q) : BB p q (LL a S u) (LL a S u) = (S.card+1)*(BB p q u u-∑ j ∈ S, BB p q u (sw a j u)) := by
  have e (v) : BB p q v (LL a S u) = BB p q v u-∑ j ∈ S, BB p q v (sw a j u) := by rw [LL, map_sub, map_sum]
  rw [← e, e, Finset.sum_congr rfl (g := fun _ => -BB p q (LL a S u) u), BBs p q u]
  --> ⊢ ((BB p q) (LL a S u)) u - ∑ x ∈ S, -((BB p q) (LL a S u)) u = (↑S.card + 1) * ((BB p q) (LL a S u)) u
  · simp; /-> ⊢ ((BB p q) (LL a S u)) u + ↑S.card * ((BB p q) (LL a S u)) u = (↑S.card + 1) * ((BB p q) (LL a S u)) u -/ ring
  --> ⊢ ∀ x ∈ S, ((BB p q) (LL a S u)) ((sw a x) u) = -((BB p q) (LL a S u)) u
  intro j hj
  --> j : Fin (n + 1);  hj : j ∈ S  ⊢ ((BB p q) (LL a S u)) ((sw a j) u) = -((BB p q) (LL a S u)) u
  rw [← BBp p q a j, sww, LL1 ha h a (by simp) j (by simp [hj]) (by grind)]; /-> ⊢ ((BB p q) (-LL a S u)) u = -((BB p q) (LL a S u)) u -/ simp
lemma PA (k) (u : TS n) (S T : Finset (Fin (n+1))) (h : ∀ i, (i ∈ S ↔ i.val<k) ∧ (i ∈ T ↔ ¬ i.val<k)) : Pauli k u.1 ↔ Anti S u ∧ Anti T u := by
  have e (i j) : sw i j u = -u ↔ ∀ x, u.1 (x ∘ Equiv.swap i j) = -u.1 x := by simp [Subtype.ext_iff, funext_iff, swe]
  simp only [Pauli, Anti, ← e, (h _).1, (h _).2]
  --> ⊢ (∀ (i j : Fin (n + 1)), i ≠ j → (↑i < k ↔ ↑j < k) → (sw i j) u = -u) ↔ (∀ (i : Fin (n + 1)), ↑i < k → ∀ (j : Fin (n + 1)), ↑j < k → i ≠ j → (sw i j) u = -u) ∧ ∀ (i : Fin (n + 1)), ¬↑i < k → ∀ (j : Fin (n + 1)), ¬↑j < k → i ≠ j → (sw i j) u = -u
  exact ⟨fun h => ⟨fun i a j b c => h i j c (by omega), fun i a j b c => h i j c (by omega)⟩, fun h i j c d => if a : i.val<k then h.1 i a j (by omega) c else h.2 i a j (by omega) c⟩
lemma sumB {ι : Type} (S : Finset ι) : ∃ C : ℝ, 0 ≤ C ∧ ∀ (b m : ℝ) (v : ι → TS 15), (∀ u : TS 15, 0 ≤ BB 1 b u u) → (∀ i, BB 1 b (v i) (v i) ≤ m) → BB 1 b (∑ i ∈ S, v i) (∑ i ∈ S, v i) ≤ C*m := by
  classical
  induction S using Finset.induction with
  --> ⊢ ∃ C, 0 ≤ C ∧ ∀ (b m : ℝ) (v : ι → ↥(TS 15)), … → … → ((BB 1 b) (∑ i ∈ ∅, v i)) (∑ i ∈ ∅, v i) ≤ C * m
  | empty => exact ⟨0, by simp⟩
  | insert a S ha ih =>
    --> a : ι;  ha : a ∉ S
    --> ih : ∃ C, 0 ≤ C ∧ ∀ (b m : ℝ) (v : ι → ↥(TS 15)), (∀ (u : ↥(TS 15)), 0 ≤ ((BB 1 b) u) u) → (∀ (i : ι), ((BB 1 b) (v i)) (v i) ≤ m) → ((BB 1 b) (∑ i ∈ S, v i)) (∑ i ∈ S, v i) ≤ C * m
    --> ⊢ ∃ C, 0 ≤ C ∧ ∀ (b m : ℝ) (v : ι → ↥(TS 15)), … → … → ((BB 1 b) (∑ i ∈ insert a S, v i)) (∑ i ∈ insert a S, v i) ≤ C * m
    obtain ⟨C, c, h⟩ := ih
    --> C : ℝ;  c : 0 ≤ C
    --> h : ∀ (b m : ℝ) (v : ι → ↥(TS 15)), (∀ (u : ↥(TS 15)), 0 ≤ ((BB 1 b) u) u) → (∀ (i : ι), ((BB 1 b) (v i)) (v i) ≤ m) → ((BB 1 b) (∑ i ∈ S, v i)) (∑ i ∈ S, v i) ≤ C * m
    refine ⟨2*C+2, by positivity, fun b m v p q => ?_⟩
    --> b m : ℝ;  v : ι → ↥(TS 15);  p : ∀ (u : ↥(TS 15)), 0 ≤ ((BB 1 b) u) u
    --> q : ∀ (i : ι), ((BB 1 b) (v i)) (v i) ≤ m
    --> ⊢ ((BB 1 b) (∑ i ∈ insert a S, v i)) (∑ i ∈ insert a S, v i) ≤ (2 * C + 2) * m
    have h := h b m v p q
    --> h : ((BB 1 b) (∑ i ∈ S, v i)) (∑ i ∈ S, v i) ≤ C * m
    rw [Finset.sum_insert ha]; generalize ∑ i ∈ S, v i = w at *
    --> w : ↥(TS 15);  h : ((BB 1 b) w) w ≤ C * m  ⊢ ((BB 1 b) (v a + w)) (v a + w) ≤ (2 * C + 2) * m
    have := p (v a-w)
    --> this : 0 ≤ ((BB 1 b) (v a - w)) (v a - w)
    simp only [map_add, map_sub, LinearMap.add_apply, LinearMap.sub_apply] at this ⊢; /-> this : 0 ≤ ((BB 1 b) (v a)) (v a) - ((BB 1 b) w) (v a) - (((BB 1 b) (v a)) w - ((BB 1 b) w) w)  ⊢ ((BB 1 b) (v a)) (v a) + ((BB 1 b) w) (v a) + (((BB 1 b) (v a)) w + ((BB 1 b) w) w) ≤ (2 * C + 2) * m -/ linarith [q a]
lemma spin : GE 16 8 ≤ GE 16 9 := …  -- left out, as it's proved elsewhere
lemma far (R e : ℝ) (he : 0 < e) : ∃ f : Space → ℝ, Tst f ∧ 0 < ∫ x, f x^2 ∧ (∫ x, G3 f x) ≤ e*(∫ x, f x^2) ∧ ∀ x, f x ≠ 0 → R ≤ ‖x‖ := by
  let b : ContDiffBump (EuclideanSpace.single 0 3 : Space) := ⟨1, 2, by norm_num, by norm_num⟩
  have t : Tst b := ⟨b.contDiff, b.hasCompactSupport⟩
  have p : 0 < ∫ x, b x^2 := integral_pos_of_integrable_nonneg_nonzero (x := EuclideanSpace.single 0 3) (t.1.continuous.pow 2) t.i2 (fun x => sq_nonneg _) (by rw [b.one_of_mem_closedBall] <;> simp [b])
  have a1 : ∀ᶠ s : ℝ in nhds 0, s^2*(∫ x, G3 b x) < e*∫ x, b x^2 := ContinuousAt.eventually_lt (by fun_prop) (by fun_prop) (by simpa using mul_pos he p)
  have a2 : ∀ᶠ s : ℝ in nhds 0, s*R < 1 := ContinuousAt.eventually_lt (by fun_prop) (by fun_prop) (by simp)
  obtain ⟨s, s0, s1, s2⟩ := (a1.and a2).exists_gt
  --> s : ℝ;  s0 : 0 < s
  --> s1 : s ^ 2 * ∫ (x : Space), G3 (↑b) x < e * ∫ (x : EuclideanSpace ℝ (Fin 3)), ↑b x ^ 2
  --> s2 : s * R < 1
  have g (x) : G3 (fun x => b (s•x)) x = s^2*G3 b (s•x) := by simp [G3, dd, fderiv_comp_smul, mul_pow, Finset.mul_sum]
  refine ⟨fun x => b (s•x), ⟨t.1.comp (by fun_prop), t.2.comp_smul s0.ne'⟩, ?_, ?_, fun x hx => ?_⟩
  --> ⊢ 0 < ∫ (x : Space), (fun x => ↑b (s • x)) x ^ 2
  · rw [Measure.integral_comp_smul volume (fun x => b x^2), smul_eq_mul]; /-> ⊢ 0 < |(s ^ Module.finrank ℝ (EuclideanSpace ℝ (Fin 3)))⁻¹| * ∫ (x : EuclideanSpace ℝ (Fin 3)), ↑b x ^ 2 -/ positivity
  --> ⊢ ∫ (x : Space), G3 (fun x => ↑b (s • x)) x ≤ e * ∫ (x : Space), (fun x => ↑b (s • x)) x ^ 2
  · simp only [g, integral_const_mul]
    --> ⊢ s ^ 2 * ∫ (a : Space), G3 (↑b) (s • a) ≤ e * ∫ (x : Space), ↑b (s • x) ^ 2
    rw [Measure.integral_comp_smul volume (fun x => b x^2), Measure.integral_comp_smul volume (G3 b), smul_eq_mul, smul_eq_mul, mul_left_comm, mul_left_comm e]; /-> ⊢ |(s ^ Module.finrank ℝ Space)⁻¹| * (s ^ 2 * ∫ (x : Space), G3 (↑b) x) ≤ |(s ^ Module.finrank ℝ (EuclideanSpace ℝ (Fin 3)))⁻¹| * (e * ∫ (x : EuclideanSpace ℝ (Fin 3)), ↑b x ^ 2) -/ gcongr _*?_
  --> x : Space;  hx : (fun x => ↑b (s • x)) x ≠ 0
  · have : s•x ∈ Function.support b := hx
    rw [b.support_eq, mem_ball_iff_norm'] at this
    --> this : ‖EuclideanSpace.single 0 3 - s • x‖ < b.rOut
    have := (norm_sub_norm_le _ _).trans_lt this
    --> this : ‖EuclideanSpace.single 0 3‖ - ‖s • x‖ < b.rOut
    simp [b, norm_smul, abs_of_pos s0] at this; /-> this : 3 - s * ‖x‖ < 2 -/ nlinarith
lemma lower : GE 17 9 ≤ GE 16 8 := …  -- left out, as it's proved elsewhere
end EA
end
end
section
open MeasureTheory
noncomputable section
namespace EA
variable {n : ℕ}
lemma insw (i : Fin (n+1)) (a b : Fin n) (y z) : ins i y (z ∘ Equiv.swap a b) = ins i y z ∘ Equiv.swap (i.succAbove a) (i.succAbove b) := by
  rw [funext_iff, Fin.forall_iff_succAbove i]
  --> ⊢ ins i y (z ∘ ⇑(Equiv.swap a b)) i = (ins i y z ∘ …) i ∧ ∀ (i_1 : Fin n), ins i y (z ∘ ⇑(Equiv.swap a b)) (i.succAbove i_1) = (ins i y z ∘ ⇑(Equiv.swap (i.succAbove a) (i.succAbove b))) (i.succAbove i_1)
  simp [Equiv.swap_apply_of_ne_of_ne, Fin.succAbove_right_injective.swap_apply]
def pa (p : Space → ℝ) (u : Cf (n+1) → ℝ) (i : Fin (n+1)) (z : Cf n) := ∫ y, p y*u (ins i y z)
lemma paL {p : Space → ℝ} (hp : MemLp p 2) {u : Cf (n+1) → ℝ} (h : Tst u) (i) : MemLp (pa p u i) 2 := by
  have c := h.1.continuous.comp (insS i).continuous
  --> c : Continuous (u ∘ fun p => ins i p.1 p.2)
  have m : AEStronglyMeasurable (pa p u i) := (hp.1.comp_fst.mul (c.aestronglyMeasurable (μ := volume.prod volume))).prod_swap.integral_prod_right'
  refine (memLp_two_iff_integrable_sq m).2 ((((hi h.i2).s1 i).mul (∫ y, p y^2)).1.mono' (m.pow 2) (.of_forall fun z => ?_))
  --> z : Cf n  ⊢ ‖pa p u i z ^ 2‖ ≤ (∫ (y : Space), p y ^ 2) * ∫ (y : Space), u (ins i y z) ^ 2
  have t := h.s1 i z
  --> t : Tst fun y => u (ins i y z)
  have I : HI (fun y => p y*u (ins i y z)) (pa p u i z) := hi (hp.integrable_mul (t.1.continuous.memLp_of_hasCompactSupport (p := 2) t.2))
  have := discrim_le_zero (a := ∫ y, p y^2) (b := -2*pa p u i z) (c := ∫ y, u (ins i y z)^2) fun s => by
    --> s : ℝ
    --> ⊢ 0 ≤ (∫ (y : Space), p y ^ 2) * (s * s) + -2 * pa p u i z * s + ∫ (y : Space), u (ins i y z) ^ 2
    linarith [(I.mul (2*s)).le (((hi hp.integrable_sq).mul (s^2)).add (hi t.i2)) fun y => by nlinarith [sq_nonneg (s*p y-u (ins i y z))]]
  --> this : discrim (∫ (y : Space), p y ^ 2) (-2 * pa p u i z) (∫ (y : Space), u (ins i y z) ^ 2) ≤ 0
  rw [Real.norm_of_nonneg (sq_nonneg _)]; unfold discrim at this; /-> this : (-2 * pa p u i z) ^ 2 - (4 * ∫ (y : Space), p y ^ 2) * ∫ (y : Space), u (ins i y z) ^ 2 ≤ 0  ⊢ pa p u i z ^ 2 ≤ (∫ (y : Space), p y ^ 2) * ∫ (y : Space), u (ins i y z) ^ 2 -/ linarith
lemma pauli {p : Space → ℝ} (hp : MemLp p 2) (ip : Integrable p) {u : Cf (n+1) → ℝ} (h : Tst u) (n1 : ∫ x, u x^2 = 1) (S : Finset (Fin (n+1)))
    (an : ∀ i ∈ S, ∀ j ∈ S, i ≠ j → ∀ x, u (x ∘ Equiv.swap i j) = -u x) : ∑ i ∈ S, ∫ z, pa p u i z^2 ≤ ∫ y, p y^2 := by
  let A := fun (i : Fin (n+1)) (x : Cf (n+1)) => ∫ y, p y*u (Function.update x i y)
  let F := fun i x => p (x i)*A i x
  have e (i y z) : F i (ins i y z) = pa p u i z*p y := by simp only [F, A, insU, ins1, pa]; /-> ⊢ p y * ∫ (y : Space), p y * u (ins i y z) = (∫ (y : Space), p y * u (ins i y z)) * p y -/ ring
  have L (i) : MemLp (F i) 2 := by
    refine (memLp_two_iff_integrable_sq ?_).2 ((insI i _).1 ?_)
    --> ⊢ AEStronglyMeasurable (F i) volume
    · refine ((volume_preserving_piFinSuccAbove (fun _ => Space) i).symm.aestronglyMeasurable_comp_iff (MeasurableEquiv.measurableEmbedding _)).1 ?_
      --> ⊢ AEStronglyMeasurable (F i ∘ ⇑(MeasurableEquiv.piFinSuccAbove (fun x => Space) i).symm) volume
      change AEStronglyMeasurable (fun q : Space × Cf n => F i (ins i q.1 q.2)) (volume.prod volume)
      simp only [e]; /-> ⊢ AEStronglyMeasurable (fun q => pa p u i q.2 * p q.1) (volume.prod volume) -/ exact (paL hp h i).1.comp_snd.mul hp.1.comp_fst
    --> ⊢ Integrable (fun p => F i (ins i p.1 p.2) ^ 2) (volume.prod volume)
    · simpa only [e, mul_pow, mul_comm] using hp.integrable_sq.mul_prod (paL hp h i).integrable_sq
  have a (i) : HI (fun x => F i x*u x) (∫ z, pa p u i z^2) := by
    have I : Integrable (fun x => F i x*u x) := (L i).integrable_mul (h.1.continuous.memLp_of_hasCompactSupport (p := 2) h.2)
    refine ⟨I, ?_⟩; rw [← ((hi I).s1 i).2]; simp only [e, mul_assoc, integral_const_mul, sq]; /-> ⊢ ∫ (x : Cf n), pa p u i x * ∫ (a : Space), p a * u (ins i a x) = ∫ (z : Cf n), pa p u i z * pa p u i z -/ rfl
  have I (i j) : Integrable (fun x => F i x*F j x) := (L i).integrable_mul (L j)
  have b (i) (hS : i ∈ S) : ∑ j ∈ S, ∫ x, F i x*F j x = (∫ z, pa p u i z^2)*∫ y, p y^2 := by
    rw [Finset.sum_eq_single_of_mem i hS]
    --> ⊢ ∫ (x : Cf (n + 1)), F i x * F i x = (∫ (z : Cf n), pa p u i z ^ 2) * ∫ (y : Space), p y ^ 2
    · rw [← ((hi (I i i)).s1 i).2]; /-> ⊢ ∫ (x : Cf n), (fun z => ∫ (y : Space), F i (ins i y z) * F i (ins i y z)) x = … -/ simp only [e, ← sq, mul_pow, integral_const_mul, integral_mul_const]
    --> ⊢ ∀ b ∈ S, b ≠ i → ∫ (x : Cf (n + 1)), F i x * F b x = 0
    intro j hj ne
    --> j : Fin (n + 1);  hj : j ∈ S;  ne : j ≠ i  ⊢ ∫ (x : Cf (n + 1)), F i x * F j x = 0
    rw [← ((hi (I i j)).s1 i).2]; simp only [e, mul_assoc, integral_const_mul]
    --> ⊢ ∫ (x : Cf n), pa p u i x * ∫ (a : Space), p a * F j (ins i a x) = 0
    have k (x : Cf (n+1)) : ∫ y, p y*F j (Function.update x i y) = 0 := by
      let G := fun y w => p y*p w*u (Function.update (Function.update x i y) j w)
      have s (y w) : G y w = -G w y := by
        simp only [G]; rw [← mul_neg, ← an i hS j hj ne.symm, mul_comm (p y)]; congr 2; funext l
        --> l : Fin (n + 1)
        --> ⊢ Function.update (Function.update x i y) j w l = (Function.update (Function.update x i w) j y ∘ ⇑(Equiv.swap i j)) l
        simp only [Function.comp, Function.update_apply, Equiv.swap_apply_def]; /-> ⊢ (if l = j then w else if l = i then y else x l) = if (if l = i then j else if l = j then i else l) = j then y else if (if l = i then j else if l = j then i else l) = i then w else x (if l = i then j else if l = j then i else l) -/ split_ifs <;> first | rfl | omega
      obtain ⟨M, hM⟩ := h.1.continuous.bounded_above_of_compact_support h.2
      --> M : ℝ;  hM : ∀ (x : Cf (n + 1)), ‖u x‖ ≤ M
      have := integral_integral_swap (μ := volume) (ν := volume) (f := G) ((ip.mul_prod ip).mul_bdd (h.1.continuous.comp (by fun_prop : Continuous fun q : Space × Space => Function.update (Function.update x i q.1) j q.2)).aestronglyMeasurable (.of_forall fun _ => hM _))
      --> this : ∫ (x : Space) (y : Space), G x y = ∫ (y : Space) (x : Space), G x y
      have z : ∫ y, ∫ w, G y w = 0 := by
        conv_rhs at this => enter [2, w, 2, y]; rw [s]
        --> this : ∫ (x : Space) (y : Space), G x y = ∫ (w : Space) (y : Space), -G w y
        simp only [integral_neg] at this; /-> this : ∫ (x : Space) (y : Space), G x y = -∫ (x : Space) (y : Space), G x y -/ linarith
      simp only [G, mul_assoc, integral_const_mul] at z
      --> z : ∫ (y : Space), p y * ∫ (a : Space), p a * u (Function.update (Function.update x i y) j a) = 0
      simp only [F, A, Function.update_of_ne ne, mul_left_comm _ (p (x j)), integral_const_mul, z, mul_zero]
    have k (z) := k (ins i 0 z)
    --> k : ∀ (z : Cf n), ∫ (y : Space), p y * F j (Function.update (ins i 0 z) i y) = 0
    simp only [insU] at k; /-> k : ∀ (z : Cf n), ∫ (y : Space), p y * F j (ins i y z) = 0 -/ simp [k]
  have k (t : ℝ) := ((HI.sum S a).mul (2*t)).le (((HI.sum S fun i => HI.sum S fun j => hi (I i j))).add ((hi h.i2).mul (t^2))) fun x => by
    --> t : ℝ;  x : Cf (n + 1)
    --> ⊢ 2 * t * ∑ i ∈ S, F i x * u x ≤ ∑ i ∈ S, ∑ i_1 ∈ S, F i x * F i_1 x + t ^ 2 * u x ^ 2
    simp only [← Finset.mul_sum, ← Finset.sum_mul]; /-> ⊢ 2 * t * ((∑ i ∈ S, F i x) * u x) ≤ (∑ i ∈ S, F i x) * ∑ i ∈ S, F i x + t ^ 2 * u x ^ 2 -/ nlinarith [sq_nonneg (t*u x-∑ i ∈ S, F i x)]
  --> k : ∀ (t : ℝ), 2 * t * ∑ i ∈ S, ∫ (z : Cf n), pa p u i z ^ 2 ≤ (∑ i ∈ S, ∑ i_1 ∈ S, ∫ (x : Cf (n + 1)), F i x * F i_1 x) + t ^ 2 * ∫ (x : Cf (n + 1)), u x ^ 2
  rw [Finset.sum_congr rfl b, ← Finset.sum_mul, n1] at k
  --> k : ∀ (t : ℝ), … ≤ ((∑ i ∈ S, ∫ (z : Cf n), pa p u i z ^ 2) * ∫ (y : Space), p y ^ 2) + t ^ 2 * 1
  have : 0 ≤ ∫ y, p y^2 := by positivity
  generalize ∑ i ∈ S, ∫ z, pa p u i z^2 = s at k ⊢
  --> s : ℝ;  k : ∀ (t : ℝ), 2 * t * s ≤ (s * ∫ (y : Space), p y ^ 2) + t ^ 2 * 1
  --> ⊢ s ≤ ∫ (y : Space), p y ^ 2
  by_contra! c; /-> c : ∫ (y : Space), p y ^ 2 < s  ⊢ False -/ nlinarith [k s, mul_pos (this.trans_lt c) (sub_pos.2 c)]
lemma pauli2 {p : Space → ℝ} (hp : MemLp p 2) (ip : Integrable p) {u : Cf 17 → ℝ} (h : Tst u) (n1 : ∫ x, u x^2 = 1) (P : Pauli 9 u) : ∑ i, ∫ z, pa p u i z^2 ≤ 2*∫ y, p y^2 := by
  rw [← Finset.sum_filter_add_sum_filter_not _ (fun i : Fin 17 => i.val<9), two_mul]
  --> ⊢ (∑ x with ↑x < 9, ∫ (z : Cf 16), pa p u x z ^ 2) + ∑ x with ¬↑x < 9, ∫ (z : Cf 16), pa p u x z ^ 2 ≤ (∫ (y : Space), p y ^ 2) + ∫ (y : Space), p y ^ 2
  apply add_le_add <;> exact pauli hp ip h n1 _ fun i a j b c => P i j c (by simp at a b; omega)
lemma remove {u : Cf 17 → ℝ} (h : Tst u) (i) (P : ∀ y, Pauli 8 (fun z => u (ins i y z)) ∨ Pauli 9 (fun z => u (ins i y z))) :
    ∃ a, 0 ≤ a ∧ HI (fun x => ed u x - 1/2*Gi i u x - ((∑ j, ‖x i-x j‖⁻¹)-Vn (x i)+GE 16 8)*u x^2) a := by
  have I := ((((h.he.add ((hi (h.gi i)).mul (-1/2))).add ((HI.sum .univ fun j => hi (h.rep i j)).mul (-1))).add (hi (h.vn i).1)).add ((hi h.i2).mul (-GE 16 8))).cg
    (g := fun x => ed u x - 1/2*Gi i u x - ((∑ j, ‖x i-x j‖⁻¹)-Vn (x i)+GE 16 8)*u x^2) fun x => by simp only [← Finset.sum_mul]; /-> x : Cf 17  ⊢ ed u x + -1 / 2 * Gi i u x + -1 * ((∑ i_1, ‖x i - x i_1‖⁻¹) * u x ^ 2) + Vn (x i) * u x ^ 2 + -GE 16 8 * u x ^ 2 = … -/ ring
  --> I : HI (fun x => ed u x - 1 / 2 * Gi i u x - (∑ j, ‖x i - x j‖⁻¹ - Vn (x i) + GE 16 8) * u x ^ 2) ((((En u + -1 / 2 * ∫ (x : Cf 17), Gi i u x) + -1 * ∑ i_1, ∫ (x : Cf (16 + 1)), ‖x i - x i_1‖⁻¹ * u x ^ 2) + ∫ (x : Cf (16 + 1)), Vn (x i) * u x ^ 2) + -GE 16 8 * ∫ (x : Cf 17), u x ^ 2)
  refine ⟨_, ?_, I⟩
  --> ⊢ 0 ≤ (((En u + -1 / 2 * ∫ (x : Cf 17), Gi i u x) + -1 * ∑ i_1, ∫ (x : Cf (16 + 1)), ‖x i - x i_1‖⁻¹ * u x ^ 2) + ∫ (x : Cf (16 + 1)), Vn (x i) * u x ^ 2) + -GE 16 8 * ∫ (x : Cf 17), u x ^ 2
  rw [← (I.s2 i).2]; refine integral_nonneg fun y => ?_
  --> y : Space
  --> ⊢ 0 y ≤ ∫ (z : Cf 16), ed u (ins i y z) - 1 / 2 * Gi i u (ins i y z) - (∑ j, ‖ins i y z i - ins i y z j‖⁻¹ - Vn (ins i y z i) + GE 16 8) * u (ins i y z) ^ 2
  have t := h.s2 i y
  --> t : Tst fun z => u (ins i y z)
  refine le_of_le_of_eq ?_ ((t.he.add ((hi t.i2).mul (-GE 16 8))).cg fun z => ?_).2.symm
  --> ⊢ 0 y ≤ (En fun z => u (ins i y z)) + -GE 16 8 * ∫ (x : Cf 16), u (ins i y x) ^ 2
  · have : 0 ≤ ∫ z, u (ins i y z)^2 := by positivity
    rw [Pi.zero_apply]
    --> ⊢ 0 ≤ (En fun z => u (ins i y z)) + -GE 16 8 * ∫ (x : Cf 16), u (ins i y x) ^ 2
    rcases P y with p|p
    --> p : Pauli 8 fun z => u (ins i y z)
    · have : GE 16 8*_ ≤ _ := GEle t p
      --> this : GE 16 8 * ∫ (x : Cf (15 + 1)), u (ins i y x) ^ 2 ≤ En fun z => u (ins i y z)
      linarith
    --> p : Pauli 9 fun z => u (ins i y z)
    · have k : GE 16 9*_ ≤ _ := GEle t p
      --> k : GE 16 9 * ∫ (x : Cf (15 + 1)), u (ins i y x) ^ 2 ≤ En fun z => u (ins i y z)
      linarith [mul_le_mul_of_nonneg_right spin this]
  --> z : Cf (15 + 1)  ⊢ ed (fun z => u (ins i y z)) z + -GE 16 8 * u (ins i y z) ^ 2 = …
  · rw [edins h, Fin.sum_univ_succAbove _ i]; simp only [ins1, ins2, sub_self, norm_zero, inv_zero]; /-> ⊢ … = ed (fun z => u (ins i y z)) z + 1 / 2 * Gi i u (ins i y z) + (∑ j, ‖y - z j‖⁻¹ - Vn y) * u (ins i y z) ^ 2 - 1 / 2 * Gi i u (ins i y z) - (0 + ∑ j, ‖y - z j‖⁻¹ - Vn y + GE 16 8) * u (ins i y z) ^ 2 -/ ring
lemma aeinj : ∀ᵐ x : Cf (n+1), ∀ i j, i ≠ j → x i ≠ x j := by
  refine ae_all_iff.2 fun i => ae_all_iff.2 fun j => ?_
  by_cases e : i = j
  · simp [e]
  have := Measure.addHaar_submodule (volume : Measure (Cf (n+1))) (LinearMap.eqLocus (LinearMap.proj i) (LinearMap.proj j)) fun h => by
    have := Submodule.eq_top_iff'.1 h (en i 0)
    simp [en, ee, Ne.symm e] at this
  filter_upwards [compl_mem_ae_iff.2 this] with x hx _ using hx
lemma ims {g : Space → ℝ} (sg : Sm g) {G t : ℝ} (g1 : ∀ y, g y^2 ≤ G) (g2 : ∀ y, G3 g y ≤ G) (t0 : 0 < t) (t1 : 34*G*t < 1) :
    ∃ c : Cf 17 → ℝ, Sm c ∧ (∀ x, c x = √(1-t*∑ i, g (x i)^2)) ∧ (∀ x, c x^2 = 1-t*∑ i, g (x i)^2) ∧ ∀ u, Sm u → ∀ x,
    ed (fun x => c x*u x) x + t*∑ i, (ed (fun x => g (x i)*u x) x - 1/2*G3 g (x i)*u x^2) ≤ ed u x+51*t^2*G^2*u x^2 := by
  have si (i : Fin 17) : Sm fun x : Cf 17 => g (x i) := sg.comp (by fun_prop)
  have lb (x : Cf 17) : 1/2 < 1-t*∑ i, g (x i)^2 := by
    have := Finset.sum_le_sum (s := .univ) fun i _ => g1 (x i)
    --> this : ∑ i, g (x i) ^ 2 ≤ ∑ i, G
    simp at this; /-> this : ∑ i, g (x i) ^ 2 ≤ 17 * G -/ nlinarith
  obtain ⟨c, ce⟩ : ∃ c : Cf 17 → ℝ, ∀ x, c x = √(1-t*∑ i, g (x i)^2) := ⟨_, fun _ => rfl⟩
  have sc : Sm c := by rw [funext ce]; /-> ⊢ Sm fun x => √(1 - t * ∑ i, g (x i) ^ 2) -/ exact (contDiff_const.sub (contDiff_const.mul (ContDiff.sum fun i _ => (si i).pow 2))).sqrt fun x => by linarith [lb x]
  have c2 (x) : c x^2 = 1-t*∑ i, g (x i)^2 := by rw [ce, Real.sq_sqrt (by linarith [lb x])]
  refine ⟨c, sc, ce, c2, fun u su x => ?_⟩
  --> u : Cf 17 → ℝ;  su : Sm u;  x : Cf 17
  have dg (i j k) : dd (fun x : Cf 17 => g (x i)) (en j k) x = if i = j then dd g (ee k) (x j) else 0 := by
    rw [ddl (si i), ddl sg]; /-> ⊢ deriv (fun t => g ((x + t • en j k) i)) 0 = if i = j then deriv (fun t => g (x j + t • ee k)) 0 else 0 -/ split_ifs with e <;> simp [en, e]
  have dc (j k) : c x*dd c (en j k) x = -t*g (x j)*dd g (ee k) (x j) := by
    have a := ((smd sc x).hasFDerivAt.pow 2)
    --> a : HasFDerivAt (fun x => c x ^ 2) ((2 • c x ^ (2 - 1)) • fderiv ℝ c x) x
    simp only [c2] at a
    --> a : HasFDerivAt (fun x => 1 - t * ∑ i, g (x i) ^ 2) ((2 • c x ^ (2 - 1)) • fderiv ℝ c x) x
    have := congrArg (fun L => L (en j k)) (a.unique (((HasFDerivAt.fun_sum fun i _ => (smd (si i) x).hasFDerivAt.pow 2).const_mul t).const_sub 1))
    --> this : ((2 • c x ^ (2 - 1)) • fderiv ℝ c x) (en j k) = (-(t • ∑ i, (2 • g (x i) ^ (2 - 1)) • fderiv ℝ (fun x => g (x i)) x)) (en j k)
    unfold dd at dg ⊢; simp [dg] at this; /-> dg : ∀ (i j : Fin 17) (k : Fin 3), (fderiv ℝ (fun x => g (x i)) x) (en j k) = if i = j then (fderiv ℝ g (x j)) (ee k) else 0;  this : 2 * c x * (fderiv ℝ c x) (en j k) = -(t * (2 * g (x j) * (fderiv ℝ g (x j)) (ee k)))  ⊢ c x * (fderiv ℝ c x) (en j k) = -t * g (x j) * (fderiv ℝ g (x j)) (ee k) -/ linarith
  have K (j k) : dd (fun x => c x*u x) (en j k) x^2 + t*(∑ i, dd (fun x => g (x i)*u x) (en j k) x^2) ≤ dd u (en j k) x^2+t*u x^2*dd g (ee k) (x j)^2+2*t^2*G^2*u x^2 := by
    have e (i) : dd (fun x => g (x i)*u x) (en j k) x^2 = g (x i)^2*dd u (en j k) x^2 + if i = j then 2*g (x j)*dd u (en j k) x*u x*dd g (ee k) (x j)+u x^2*dd g (ee k) (x j)^2 else 0 := by
      rw [ddmul (si i) su, dg]; split_ifs with e
      --> e : i = j
      --> ⊢ (g (x i) * dd u (en j k) x + u x * dd g (ee k) (x j)) ^ 2 = g (x i) ^ 2 * dd u (en j k) x ^ 2 + (… + u x ^ 2 * dd g (ee k) (x j) ^ 2)
      · rw [e]; /-> ⊢ (g (x j) * dd u (en j k) x + u x * dd g (ee k) (x j)) ^ 2 = g (x j) ^ 2 * dd u (en j k) x ^ 2 + … -/ ring
      --> e : ¬i = j  ⊢ (g (x i) * dd u (en j k) x + u x * 0) ^ 2 = g (x i) ^ 2 * dd u (en j k) x ^ 2 + 0
      · ring
    have b : dd g (ee k) (x j)^2 ≤ G := (Finset.single_le_sum (f := fun k => dd g (ee k) (x j)^2) (fun _ _ => sq_nonneg _) (Finset.mem_univ k)).trans (g2 _)
    have b := mul_le_mul_of_nonneg_left (mul_le_mul (g1 (x j)) b (sq_nonneg _) ((sq_nonneg _).trans b)) (sq_nonneg t)
    --> b : t ^ 2 * (g (x j) ^ 2 * dd g (ee k) (x j) ^ 2) ≤ t ^ 2 * (G * G)
    have d : dd c (en j k) x^2 ≤ 2*t^2*G^2 := by
      have := mul_le_mul_of_nonneg_right ((lb x).le.trans (c2 x).ge) (sq_nonneg (dd c (en j k) x))
      --> this : 1 / 2 * dd c (en j k) x ^ 2 ≤ c x ^ 2 * dd c (en j k) x ^ 2
      linarith [congrArg (·^2) (dc j k)]
    simp only [e, Finset.sum_add_distrib, ← Finset.sum_mul, Finset.sum_ite_eq', Finset.mem_univ, if_true, ddmul sc su]
    --> ⊢ (c x * dd u (en j k) x + u x * dd c (en j k) x) ^ 2 + t * ((∑ i, g (x i) ^ 2) * dd u (en j k) x ^ 2 + (2 * g (x j) * dd u (en j k) x * u x * dd g (ee k) (x j) + u x ^ 2 * dd g (ee k) (x j) ^ 2)) ≤ …
    linear_combination mul_le_mul_of_nonneg_right d (sq_nonneg (u x))+dd u (en j k) x^2*c2 x+2*u x*dd u (en j k) x*dc j k
  have K2 (j) : Gi j (fun x => c x*u x) x + t*(∑ i, Gi j (fun x => g (x i)*u x) x) ≤ Gi j u x+t*u x^2*G3 g (x j)+6*t^2*G^2*u x^2 := by
    simp only [Gi, G3, Fin.sum_univ_three, Finset.sum_add_distrib]; linarith [K j 0, K j 1, K j 2]
  have := Finset.sum_le_sum (s := .univ) fun j _ => K2 j
  --> this : ∑ i, (Gi i (fun x => c x * u x) x + t * ∑ i_1, Gi i (fun x => g (x i_1) * u x) x) ≤ ∑ i, (Gi i u x + t * u x ^ 2 * G3 g (x i) + 6 * t ^ 2 * G ^ 2 * u x ^ 2)
  simp only [ed, mul_pow, Finset.sum_add_distrib, Finset.sum_sub_distrib, ← Finset.mul_sum, ← Finset.sum_mul, c2, Finset.sum_const, Finset.card_univ, Fintype.card_fin, nsmul_eq_mul, Nat.cast_ofNat] at this ⊢
  --> this : ∑ x_1, Gi x_1 (fun x => c x * u x) x + t * ∑ i, … ≤ ∑ x_1, Gi x_1 u x + t * u x ^ 2 * ∑ i, G3 g (x i) + 6 * t ^ 2 * G ^ 2 * (17 * u x ^ 2)
  --> ⊢ 1 / 2 * ∑ i, Gi i (fun x => c x * u x) x + VV x * ((1 - t * ∑ i, g (x i) ^ 2) * u x ^ 2) + t * (1 / 2 * ∑ i, ∑ i_1, Gi i_1 (fun x => g (x i) * u x) x + VV x * ((∑ i, g (x i) ^ 2) * u x ^ 2) - (1 / 2 * ∑ i, G3 g (x i)) * u x ^ 2) ≤ 1 / 2 * ∑ i, Gi i u x + VV x * u x ^ 2 + 51 * t ^ 2 * G ^ 2 * u x ^ 2
  rw [Finset.sum_comm] at this; /-> this : … + t * ∑ y, ∑ x_1, Gi x_1 (fun x => g (x y) * u x) x ≤ … -/ linarith
theorem upper {g U : Space → ℝ} (sg : Sm g) (cU : Continuous U) {G mu nu C0 : ℝ} (g1 : ∀ y, g y^2 ≤ G) (g2 : ∀ y, G3 g y ≤ G)
    (S : Finset ℕ) (p : ℕ → Space → ℝ) (hp : ∀ k, MemLp (p k) 2) (ip : ∀ k, Integrable (p k))
    (pair : ∀ x : Cf 17, (∀ i j, i ≠ j → x i ≠ x j) → ∑ i, U (x i) ≤ C0+∑ i, g (x i)^2*∑ j, ‖x i-x j‖⁻¹)
    (one : ∀ u, Tst u → 0 ≤ (∫ y, (1/2*G3 (fun y => g y*u y) y + -1*(Vn y*(g y*u y)^2) + (mu*g y^2-1/2*G3 g y+U y-nu)*u y^2)) + ∑ k ∈ S, (∫ y, p k y*u y)^2)
    (fin : C0+2*∑ k ∈ S, ∫ y, p k y^2 < 17*nu) : GE 16 8-GE 17 9 < mu := by
  by_contra! lt
  --> lt : mu ≤ GE 16 8 - GE 17 9  ⊢ False
  obtain ⟨d, d0, de⟩ := exists_pos_add_of_lt' fin
  --> d : ℝ;  d0 : 0 < d;  de : (C0 + 2 * ∑ k ∈ S, ∫ (y : Space), p k y ^ 2) + d = 17 * nu
  obtain ⟨t, t0, t1, t2⟩ : ∃ t > (0:ℝ), 34*G*t<1 ∧ 51*G^2*t<d := Filter.Eventually.exists_gt (.and (ContinuousAt.eventually_lt (by fun_prop) (by fun_prop) (by simp)) (ContinuousAt.eventually_lt (by fun_prop) (by fun_prop) (by simpa)))
  obtain ⟨c, sc, ce, c2, hc⟩ := ims sg g1 g2 t0 t1
  --> c : Cf 17 → ℝ;  sc : Sm c;  ce : ∀ (x : Cf 17), c x = √(1 - t * ∑ i, g (x i) ^ 2)
  --> c2 : ∀ (x : Cf 17), c x ^ 2 = 1 - t * ∑ i, g (x i) ^ 2
  --> hc : ∀ (u : Cf 17 → ℝ), Sm u → ∀ (x : Cf 17), ed (fun x => c x * u x) x + t * ∑ i, (ed (fun x => g (x i) * u x) x - 1 / 2 * G3 g (x i) * u x ^ 2) ≤ ed u x + 51 * t ^ 2 * G ^ 2 * u x ^ 2
  suffices GE 17 9+t*(d-51*G^2*t) ≤ GE 17 9 by linarith [mul_pos t0 (sub_pos.2 t2)]
  refine leGE fun u h P n1 => ?_
  --> u : Cf 17 → ℝ;  h : Tst u;  P : Pauli 9 u;  n1 : ∫ (x : Cf 17), u x ^ 2 = 1
  --> ⊢ GE 17 9 + t * (d - 51 * G ^ 2 * t) ≤ En u
  have ti (i : Fin 17) : Tst fun x : Cf 17 => g (x i)*u x := h.mul (sg.comp (by fun_prop))
  have tc := h.mul sc
  --> tc : Tst fun x => c x * u x
  have e1 : GE 17 9*_ ≤ _ := GEle (k := 9) tc fun i j a b x => by
    --> i j : Fin (16 + 1);  a : i ≠ j;  b : ↑i < 9 ↔ ↑j < 9;  x : Fin (16 + 1) → Space
    --> ⊢ c (x ∘ ⇑(Equiv.swap i j)) * u (x ∘ ⇑(Equiv.swap i j)) = -(c x * u x)
    simp only [P i j a b, ce, Function.comp_apply, Equiv.sum_comp (Equiv.swap i j) fun i => g (x i)^2, mul_neg]
  --> e1 : GE 17 9 * ∫ (x : Cf (16 + 1)), (c x * u x) ^ 2 ≤ En fun x => c x * u x
  have rm (i) := remove (ti i) i fun y => by
    --> i : Fin 17;  y : Space
    --> ⊢ (Pauli 8 fun z => g (ins i y z i) * u (ins i y z)) ∨ Pauli 9 fun z => g (ins i y z i) * u (ins i y z)
    have : ∀ i : Fin 17, (∀ a : Fin 16, (i.succAbove a).val<9 ↔ a.val<8) ∨ (∀ a : Fin 16, (i.succAbove a).val<9 ↔ a.val<9) := by decide
    refine (this i).imp ?_ ?_ <;>
    · intro k a b ne e z; simp only [ins1]; rw [insw, P _ _ (by simpa) (by rw [k, k, e]), mul_neg]
  --> rm : ∀ (i : Fin 17), ∃ a, 0 ≤ a ∧ HI (fun x => ed (fun x => g (x i) * u x) x - 1 / 2 * Gi i (fun x => g (x i) * u x) x - (∑ j, ‖x i - x j‖⁻¹ - Vn (x i) + GE 16 8) * (g (x i) * u x) ^ 2) a
  choose a a0 ha using rm
  --> a : Fin 17 → ℝ;  a0 : ∀ (i : Fin 17), 0 ≤ a i
  --> ha : ∀ (i : Fin 17), HI (fun x => ed (fun x => g (x i) * u x) x - 1 / 2 * Gi i (fun x => g (x i) * u x) x - (∑ j, ‖x i - x j‖⁻¹ - Vn (x i) + GE 16 8) * (g (x i) * u x) ^ 2) (a i)
  have cg := sg.continuous
  --> cg : Continuous g
  have cG := G3c sg
  --> cG : Continuous (G3 g)
  let O := fun (i : Fin 17) (x : Cf 17) => 1/2*Gi i (fun x => g (x i)*u x) x + -1*(Vn (x i)*(g (x i)*u x)^2) + (mu*g (x i)^2-1/2*G3 g (x i)+U (x i)-nu)*u x^2
  have iO (i) : Integrable (O i) := ((((ti i).gi i).const_mul _).add (((ti i).vn i).1.const_mul _)).add (h.iw (by fun_prop))
  have o (i) : 0 ≤ (∫ x, O i x)+∑ k ∈ S, ∫ z, pa (p k) u i z^2 := by
    rw [← (((hi (iO i)).s1 i).add (HI.sum S fun k => hi (paL (hp k) h i).integrable_sq)).2]
    --> ⊢ 0 ≤ ∫ (x : Cf 16), (fun x => (∫ (y : Space), O i (ins i y x)) + ∑ i_1 ∈ S, pa (p i_1) u i x ^ 2) x
    refine integral_nonneg fun z => ?_
    --> z : Cf 16  ⊢ 0 z ≤ (∫ (y : Space), O i (ins i y z)) + ∑ i_1 ∈ S, pa (p i_1) u i z ^ 2
    simp only [O, Gs1 (ti i), ins1]; /-> ⊢ 0 z ≤ (∫ (y : Space), 1 / 2 * G3 (fun y => g y * u (ins i y z)) y + -1 * (Vn y * (g y * u (ins i y z)) ^ 2) + (mu * g y ^ 2 - 1 / 2 * G3 g y + U y - nu) * u (ins i y z) ^ 2) + ∑ i_1 ∈ S, pa (p i_1) u i z ^ 2 -/ exact one _ (h.s1 i z)
  have o := Finset.sum_nonneg (s := .univ) fun i _ => add_nonneg (a0 i) (o i)
  --> o : 0 ≤ ∑ i, (a i + ((∫ (x : Cf 17), O i x) + ∑ k ∈ S, ∫ (z : Cf 16), pa (p k) u i z ^ 2))
  simp only [← add_assoc] at o
  --> o : 0 ≤ ∑ x, ((a x + ∫ (x_1 : Cf 17), O x x_1) + ∑ k ∈ S, ∫ (z : Cf 16), pa (p k) u x z ^ 2)
  rw [Finset.sum_add_distrib, Finset.sum_comm] at o
  --> o : 0 ≤ ∑ x, (a x + ∫ (x_1 : Cf 17), O x x_1) + ∑ y ∈ S, ∑ x, ∫ (z : Cf 16), pa (p y) u x z ^ 2
  have o2 := Finset.sum_le_sum (s := S) fun k _ => pauli2 (hp k) (ip k) h n1 P
  --> o2 : ∑ i ∈ S, ∑ i_1, ∫ (z : Cf 16), pa (p i) u i_1 z ^ 2 ≤ ∑ i ∈ S, 2 * ∫ (y : Space), p i y ^ 2
  rw [← Finset.mul_sum] at o2
  --> o2 : ∑ i ∈ S, ∑ i_1, ∫ (z : Cf 16), pa (p i) u i_1 z ^ 2 ≤ 2 * ∑ i ∈ S, ∫ (y : Space), p i y ^ 2
  have o3 : C0+d-17*nu ≤ ∑ i, (a i+∫ x, O i x) := by linarith
  have := ((tc.he.add ((hi tc.i2).mul (-GE 17 9))).add ((HI.sum .univ fun i => (ha i).add (hi (iO i))).mul t)).lea (h.he.add ((hi h.i2).mul (51*t^2*G^2-GE 17 9+t*(C0-17*nu)))) (by
    --> ⊢ ∀ᵐ (x : Cf (16 + 1)), ed (fun x => c x * u x) x + -GE 17 9 * (c x * u x) ^ 2 + t * ∑ i, (ed (fun x => g (x i) * u x) x - 1 / 2 * Gi i (fun x => g (x i) * u x) x - (∑ j, ‖x i - x j‖⁻¹ - Vn (x i) + GE 16 8) * (g (x i) * u x) ^ 2 + O i x) ≤ ed u x + (51 * t ^ 2 * G ^ 2 - GE 17 9 + t * (C0 - 17 * nu)) * u x ^ 2
    filter_upwards [aeinj] with x hx
    --> x : Cf (16 + 1);  hx : ∀ (i j : Fin (16 + 1)), i ≠ j → x i ≠ x j
    have q := hc u h.1 x
    --> q : ed (fun x => c x * u x) x + t * ∑ i, (ed (fun x => g (x i) * u x) x - 1 / 2 * G3 g (x i) * u x ^ 2) ≤ ed u x + 51 * t ^ 2 * G ^ 2 * u x ^ 2
    rw [Finset.sum_congr rfl (g := fun i => (ed (fun x => g (x i)*u x) x - 1/2*G3 g (x i)*u x^2)+u x^2*(U (x i)-g (x i)^2*(∑ j, ‖x i-x j‖⁻¹)+(mu-GE 16 8)*g (x i)^2-nu)) fun i _ => by simp only [O]; /-> i : Fin 17;  x✝ : i ∈ Finset.univ  ⊢ … + (1 / 2 * Gi i (fun x => g (x i) * u x) x + -1 * (Vn (x i) * (g (x i) * u x) ^ 2) + (mu * g (x i) ^ 2 - 1 / 2 * G3 g (x i) + U (x i) - nu) * u x ^ 2) = ed (fun x => g (x i) * u x) x - 1 / 2 * G3 g (x i) * u x ^ 2 + u x ^ 2 * (U (x i) - g (x i) ^ 2 * ∑ j, ‖x i - x j‖⁻¹ + (mu - GE 16 8) * g (x i) ^ 2 - nu) -/ ring]
    --> ⊢ … + t * ∑ i, (ed (fun x => g (x i) * u x) x - 1 / 2 * G3 g (x i) * u x ^ 2 + u x ^ 2 * (U (x i) - g (x i) ^ 2 * ∑ j, ‖x i - x j‖⁻¹ + (mu - GE 16 8) * g (x i) ^ 2 - nu)) ≤ …
    simp only [Finset.sum_add_distrib, Finset.sum_sub_distrib, ← Finset.mul_sum, mul_pow, c2, Finset.sum_const, Finset.card_univ, Fintype.card_fin, nsmul_eq_mul, Nat.reduceAdd, Nat.cast_ofNat] at q ⊢
    --> q : ed (fun x => c x * u x) x + t * (∑ x_1, ed (fun x => g (x x_1) * u x) x - ∑ x_1, 1 / 2 * G3 g (x x_1) * u x ^ 2) ≤ …
    --> ⊢ ed (fun x => c x * u x) x + -GE 17 9 * ((1 - t * ∑ i, g (x i) ^ 2) * u x ^ 2) + t * (∑ x_1, ed (fun x => g (x x_1) * u x) x - ∑ x_1, 1 / 2 * G3 g (x x_1) * u x ^ 2 + u x ^ 2 * (∑ x_1, U (x x_1) - ∑ x_1, g (x x_1) ^ 2 * ∑ j, ‖x x_1 - x j‖⁻¹ + (mu - GE 16 8) * ∑ i, g (x i) ^ 2 - 17 * nu)) ≤ …
    linarith [mul_le_mul_of_nonneg_left (pair x hx) (show 0 ≤ t*u x^2 by positivity), mul_le_mul_of_nonneg_left lt (show 0 ≤ t*u x^2*∑ i, g (x i)^2 by positivity)])
  --> this : ((En fun x => c x * u x) + -GE 17 9 * ∫ (x : Cf 17), (c x * u x) ^ 2) + t * ∑ i, (a i + ∫ (x : Cf 17), O i x) ≤ En u + (51 * t ^ 2 * G ^ 2 - GE 17 9 + t * (C0 - 17 * nu)) * ∫ (x : Cf 17), u x ^ 2
  rw [n1] at this
  --> this : … ≤ En u + … * 1
  linarith [mul_le_mul_of_nonneg_left o3 t0.le]
end EA
end
end
section
open MeasureTheory Function
noncomputable section
namespace EA
abbrev V3 := Fin 3 → ℝ
def nu1 : Measure ℝ := volume.restrict (Set.Icc (-(1/2)) (1/2))
instance : IsProbabilityMeasure nu1 := ⟨by simp [nu1]; /-> ⊢ 2⁻¹ + 2⁻¹ = 1 -/ norm_num⟩
def mu3 : Measure V3 := Measure.pi fun _ => nu1
instance : IsProbabilityMeasure mu3 := by unfold mu3; /-> ⊢ IsProbabilityMeasure (Measure.pi fun x => nu1) -/ infer_instance
lemma mu3e : mu3 = volume.restrict (Set.univ.pi fun _ => Set.Icc (-(1/2)) (1/2)) := by
  rw [volume_pi, Measure.restrict_pi_pi]; /-> ⊢ mu3 = Measure.pi fun i => volume.restrict (Set.Icc (-(1 / 2)) (1 / 2)) -/ rfl
lemma in1 {f : ℝ → ℝ} (h : Continuous f) : Integrable f nu1 := h.integrableOn_Icc
lemma in3 {f : V3 → ℝ} (h : Continuous f) : Integrable f mu3 := by
  rw [mu3e]; /-> ⊢ Integrable f (volume.restrict (Set.univ.pi fun x => Set.Icc (-(1 / 2)) (1 / 2))) -/ exact h.continuousOn.integrableOn_compact (isCompact_univ_pi fun _ => isCompact_Icc)
lemma nue (f : ℝ → ℝ) : ∫ t, f t ∂nu1 = ∫ t in (-(1/2))..(1/2), f t := by
  rw [intervalIntegral.integral_of_le (by norm_num), nu1, integral_Icc_eq_integral_Ioc]
lemma sq1 {f : ℝ → ℝ} (h : Continuous f) (c : ℝ) : ∫ t, (f t-c)^2 ∂nu1 = (∫ t, f t^2 ∂nu1)-2*(∫ t, f t ∂nu1)*c+c^2 := by
  simp only [sub_sq]; rw [integral_add, integral_sub, integral_mul_const, integral_const_mul]; /-> ⊢ ∫ (a : ℝ), f a ^ 2 ∂nu1 - (2 * ∫ (a : ℝ), f a ∂nu1) * c + ∫ (a : ℝ), c ^ 2 ∂nu1 = … -/ simp
  --> ⊢ Integrable (fun a => f a ^ 2) nu1
  all_goals exact in1 (by fun_prop)
lemma jen {f : ℝ → ℝ} (h : Continuous f) : (∫ t, f t ∂nu1)^2 ≤ ∫ t, f t^2 ∂nu1 := by
  have := (integral_nonneg fun _ => sq_nonneg _).trans (sq1 h (∫ t, f t ∂nu1)).le; /-> this : 0 ≤ ∫ (t : ℝ), f t ^ 2 ∂nu1 - (2 * ∫ (t : ℝ), f t ∂nu1) * ∫ (t : ℝ), f t ∂nu1 + (∫ (t : ℝ), f t ∂nu1) ^ 2 -/ linarith
lemma po1 {f g : ℝ → ℝ} (h : Continuous f) (k : Continuous g) (d : ∀ t, HasDerivAt f (g t) t) : ∫ t, f t^2 ∂nu1 ≤ (∫ t, f t ∂nu1)^2+1/2*∫ t, g t^2 ∂nu1 := by
  have a (x y : ℝ) (hx : x ∈ Set.Icc (-(1/2)) (1/2)) (hy : y ∈ Set.Icc (-(1/2)) (1/2)) : (f y-f x)^2 ≤ ∫ t, g t^2 ∂nu1 := by
    have : ‖f y-f x‖ ≤ ∫ t, ‖g t‖ ∂nu1 := by
      rw [← intervalIntegral.integral_eq_sub_of_hasDerivAt (fun t _ => d t) (k.intervalIntegrable _ _)]
      --> ⊢ ‖∫ (y : ℝ) in x..y, g y‖ ≤ ∫ (t : ℝ), ‖g t‖ ∂nu1
      exact intervalIntegral.norm_integral_le_integral_norm_uIoc.trans (setIntegral_mono_set (in1 k.norm) (.of_forall fun _ => norm_nonneg _) (Set.uIoc_subset_uIcc.trans (Set.uIcc_subset_Icc hx hy)).eventuallyLE)
    simpa using (pow_le_pow_left₀ (norm_nonneg _) this 2).trans (jen k.norm)
  have ae : ∀ᵐ x ∂nu1, x ∈ Set.Icc (-(1/2:ℝ)) (1/2) := ae_restrict_mem measurableSet_Icc
  have b : ∫ x, (f x-∫ t, f t ∂nu1)^2 ∂nu1 ≤ ∫ _, ((∫ t, g t^2 ∂nu1)+(∫ t, f t ∂nu1)^2-∫ t, f t^2 ∂nu1) ∂nu1 := by
    refine integral_mono_ae (in1 (by fun_prop)) (integrable_const _) (ae.mono fun x hx => ?_)
    --> x : ℝ;  hx : x ∈ Set.Icc (-(1 / 2)) (1 / 2)
    --> ⊢ (fun x => (f x - ∫ (t : ℝ), f t ∂nu1) ^ 2) x ≤ (fun x => …) x
    have := integral_mono_ae (f := fun y => (f y-f x)^2) (in1 (by fun_prop)) (integrable_const _) (ae.mono fun y hy => a x y hx hy)
    --> this : ∫ (x_1 : ℝ), (f x_1 - f x) ^ 2 ∂nu1 ≤ ∫ (x : ℝ), ∫ (t : ℝ), g t ^ 2 ∂nu1 ∂nu1
    rw [sq1 h] at this; simp at this; dsimp only; /-> this : ∫ (t : ℝ), f t ^ 2 ∂nu1 - (2 * ∫ (t : ℝ), f t ∂nu1) * f x + f x ^ 2 ≤ ∫ (t : ℝ), g t ^ 2 ∂nu1  ⊢ (f x - ∫ (t : ℝ), f t ∂nu1) ^ 2 ≤ … -/ linarith
  --> b : ∫ (x : ℝ), (f x - ∫ (t : ℝ), f t ∂nu1) ^ 2 ∂nu1 ≤ ∫ (x : ℝ), ∫ (t : ℝ), g t ^ 2 ∂nu1 + (∫ (t : ℝ), f t ∂nu1) ^ 2 - ∫ (t : ℝ), f t ^ 2 ∂nu1 ∂nu1
  rw [sq1 h, integral_const] at b; simp at b; /-> b : ∫ (t : ℝ), f t ^ 2 ∂nu1 - (2 * ∫ (t : ℝ), f t ∂nu1) * ∫ (t : ℝ), f t ∂nu1 + (∫ (t : ℝ), f t ∂nu1) ^ 2 ≤ … -/ linarith
def av (i : Fin 3) (f : V3 → ℝ) (x : V3) := ∫ t, f (update x i t) ∂nu1
@[fun_prop] lemma avc (i) {f} (h : Continuous f) : Continuous (av i f) :=
  continuous_parametric_integral_of_continuous (f := fun x t => f (update x i t)) (h.comp (continuous_update i)) isCompact_Icc
def II (f : V3 → ℝ) := ∫ x, f x ∂mu3
lemma avI (i) {f} (h : Continuous f) : II (av i f) = II f := by
  have m := (measurePreserving_piFinSuccAbove (fun _ : Fin 3 => nu1) i).symm
  --> m : MeasurePreserving (⇑(MeasurableEquiv.piFinSuccAbove (fun x => ℝ) i).symm) (nu1.prod (Measure.pi fun j => nu1)) (Measure.pi fun x => nu1)
  have e {f} (h : Continuous f) : II f = ∫ z : Fin 2 → ℝ, ∫ t, f (i.insertNth t z) ∂nu1 ∂(Measure.pi fun _ => nu1) := by
    rw [II, mu3, ← m.integral_comp']; /-> ⊢ ∫ (x : ℝ × (Fin 2 → ℝ)), f ((MeasurableEquiv.piFinSuccAbove (fun x => ℝ) i).symm x) ∂nu1.prod (Measure.pi fun j => nu1) = … -/ exact integral_prod_symm _ (m.integrable_comp_of_integrable (in3 h))
  --> e : ∀ {f : V3 → ℝ}, Continuous f → II f = ∫ (z : Fin 2 → ℝ), ∫ (t : ℝ), f (i.insertNth t z) ∂nu1 ∂Measure.pi fun x => nu1
  rw [e h, e (avc i h)]; /-> ⊢ (∫ (z : Fin 2 → ℝ), ∫ (t : ℝ), av i f (i.insertNth t z) ∂nu1 ∂Measure.pi fun x => nu1) = ∫ (z : Fin 2 → ℝ), ∫ (t : ℝ), f (i.insertNth t z) ∂nu1 ∂Measure.pi fun x => nu1 -/ simp [av]
def JJ (f : V3 → ℝ) (a : ℝ) := Integrable f mu3 ∧ II f = a
section
variable {f g : V3 → ℝ} {a b : ℝ}
lemma jj (f) (h : Continuous f := by fun_prop) : JJ f (II f) := ⟨in3 h, rfl⟩
lemma jc (c : ℝ) : JJ (fun _ => c) c := ⟨integrable_const _, by simp [II]⟩
lemma ja (i) (f) (h : Continuous f := by fun_prop) : JJ (av i f) (II f) := ⟨in3 (avc i h), avI i h⟩
lemma JJ.add (h : JJ f a) (k : JJ g b) : JJ (fun x => f x+g x) (a+b) := ⟨h.1.add k.1, by rw [← h.2, ← k.2]; /-> ⊢ (II fun x => f x + g x) = II f + II g -/ exact integral_add h.1 k.1⟩
lemma JJ.mul (h : JJ f a) (c : ℝ) : JJ (fun x => c*f x) (c*a) := ⟨h.1.const_mul c, by rw [← h.2]; /-> ⊢ (II fun x => c * f x) = c * II f -/ exact integral_const_mul _ _⟩
lemma JJ.le (h : JJ f a) (k : JJ g b) (l : ∀ x, (∀ i, |x i| ≤ 1/2) → f x ≤ g x) : a ≤ b := by
  rw [← h.2, ← k.2]; refine integral_mono_ae h.1 k.1 ?_
  --> ⊢ f ≤ᵐ[mu3] g
  rw [mu3e]; /-> ⊢ f ≤ᵐ[volume.restrict (Set.univ.pi fun x => Set.Icc (-(1 / 2)) (1 / 2))] g -/ exact (ae_restrict_mem (MeasurableSet.univ_pi fun _ => measurableSet_Icc)).mono fun x hx => l x fun i => abs_le.2 (hx i trivial)
lemma JJ.cg (h : JJ f a) (l : ∀ x, f x = g x) (e : a = b) : JJ g b := by rwa [← funext l, ← e]
def PDv (i : Fin 3) (f g : V3 → ℝ) := ∀ x t, HasDerivAt (fun t => f (update x i t)) (g (update x i t)) t
lemma po2 {i} {h : V3 → ℝ} (cf : Continuous f) (cg : Continuous g) (d : PDv i f g) (ch : Continuous h) : II (fun x => (f x-av i h x)^2) ≤ 1/2*II (fun x => g x^2)+II (fun x => (f x-h x)^2) := by
  refine (ja i (fun x => (f x-av i h x)^2)).le (((ja i (fun x => g x^2)).mul _).add (ja i (fun x => (f x-h x)^2))) fun x _ => ?_
  --> x : V3;  x✝ : ∀ (i : Fin 3), |x i| ≤ 1 / 2
  --> ⊢ av i (fun x => (f x - av i h x) ^ 2) x ≤ 1 / 2 * av i (fun x => g x ^ 2) x + av i (fun x => (f x - h x) ^ 2) x
  have a := po1 (by fun_prop) (by fun_prop) (d x)
  --> a : ∫ (t : ℝ), f (update x i t) ^ 2 ∂nu1 ≤ (∫ (t : ℝ), f (update x i t) ∂nu1) ^ 2 + 1 / 2 * ∫ (t : ℝ), g (update x i t) ^ 2 ∂nu1
  have b := jen (f := fun t => f (update x i t)-h (update x i t)) (by fun_prop)
  --> b : (∫ (t : ℝ), f (update x i t) - h (update x i t) ∂nu1) ^ 2 ≤ ∫ (t : ℝ), (f (update x i t) - h (update x i t)) ^ 2 ∂nu1
  rw [integral_sub (in1 (by fun_prop)) (in1 (by fun_prop))] at b
  --> b : (∫ (a : ℝ), f (update x i a) ∂nu1 - ∫ (a : ℝ), h (update x i a) ∂nu1) ^ 2 ≤ …
  simp only [av, update_idem]; rw [sq1 (by fun_prop)]; /-> ⊢ ∫ (t : ℝ), f (update x i t) ^ 2 ∂nu1 - (2 * ∫ (t : ℝ), f (update x i t) ∂nu1) * ∫ (t : ℝ), h (update x i t) ∂nu1 + (∫ (t : ℝ), h (update x i t) ∂nu1) ^ 2 ≤ 1 / 2 * ∫ (t : ℝ), g (update x i t) ^ 2 ∂nu1 + ∫ (t : ℝ), (f (update x i t) - h (update x i t)) ^ 2 ∂nu1 -/ linarith
lemma av3 (cf : Continuous f) (x) : av 0 (av 1 (av 2 f)) x = II f := by
  rw [← avI 2 cf, ← avI 1 (avc 2 cf), ← avI 0 (avc 1 (avc 2 cf))]
  --> ⊢ av 0 (av 1 (av 2 f)) x = II (av 0 (av 1 (av 2 f)))
  have e (x : V3) (a b c) : update (update (update x 0 a) 1 b) 2 c = ![a,b,c] := by ext i; /-> i : Fin 3  ⊢ update (update (update x 0 a) 1 b) 2 c i = ![a, b, c] i -/ fin_cases i <;> simp
  exact ((jc _).cg (fun y => by simp only [av, e]) rfl).2.symm
lemma ftc {i} (cf : Continuous f) (cg : Continuous g) (d : PDv i f g) : JJ g (II (fun x => f (update x i (1/2)))-II (fun x => f (update x i (-(1/2))))) := by
  refine ⟨in3 cg, ?_⟩; rw [← avI i cg]
  --> ⊢ II (av i g) = (II fun x => f (update x i (1 / 2))) - II fun x => f (update x i (-(1 / 2)))
  refine (((jj fun x => f (update x i (1/2))).add ((jj fun x => f (update x i (-(1/2)))).mul (-1))).cg (fun x => ?_) (by ring)).2
  --> x : V3  ⊢ f (update x i (1 / 2)) + -1 * f (update x i (-(1 / 2))) = av i g x
  rw [av, nue, intervalIntegral.integral_eq_sub_of_hasDerivAt (fun t _ => d x t) (Continuous.intervalIntegrable (by fun_prop) _ _)]; /-> ⊢ f (update x i (1 / 2)) + -1 * f (update x i (-(1 / 2))) = f (update x i (1 / 2)) - f (update x i (-(1 / 2))) -/ ring
lemma half (i) (cf : Continuous f) : II f = 1/2*(II (fun x => f (update x i (x i/2+ -(1/4))))+II (fun x => f (update x i (x i/2+1/4)))) := by
  rw [← avI i cf]
  --> ⊢ II (av i f) = …
  refine ((((ja i fun x => f (update x i (x i/2+ -(1/4)))).add (ja i fun x => f (update x i (x i/2+1/4)))).mul (1/2)).cg (fun x => ?_) rfl).2
  --> x : V3
  --> ⊢ 1 / 2 * (av i (fun x => f (update x i (x i / 2 + -(1 / 4)))) x + av i (fun x => f (update x i (x i / 2 + 1 / 4))) x) = av i f x
  have c : Continuous fun t => f (update x i t) := by fun_prop
  simp only [av, nue, update_idem, update_self, intervalIntegral.integral_comp_div_add (fun t => f (update x i t)) two_ne_zero]
  --> ⊢ 1 / 2 * ((2 • ∫ (x_1 : ℝ) in -(1 / 2) / 2 + -(1 / 4)..1 / 2 / 2 + -(1 / 4), f (update x i x_1)) + 2 • ∫ (x_1 : ℝ) in -(1 / 2) / 2 + 1 / 4..1 / 2 / 2 + 1 / 4, f (update x i x_1)) = ∫ (x_1 : ℝ) in -(1 / 2)..1 / 2, f (update x i x_1)
  rw [← intervalIntegral.integral_add_adjacent_intervals (c.intervalIntegrable (-(1/2)) 0) (c.intervalIntegrable 0 (1/2))]; norm_num; /-> ⊢ 1 / 2 * ((2 * ∫ (x_1 : ℝ) in -(1 / 2)..0, f (update x i x_1)) + 2 * ∫ (x_1 : ℝ) in 0..1 / 2, f (update x i x_1)) = (∫ (x_1 : ℝ) in -(1 / 2)..0, f (update x i x_1)) + ∫ (x_1 : ℝ) in 0..1 / 2, f (update x i x_1) -/ ring
end
def mo (n : ℕ) : ℝ := ((1/2)^(n+1)-(-(1/2))^(n+1))/(n+1)
lemma jm (a b c : ℕ) : JJ (fun x => x 0^a*x 1^b*x 2^c) (mo a*mo b*mo c) := by
  refine ⟨in3 (by fun_prop), ?_⟩
  --> ⊢ (II fun x => x 0 ^ a * x 1 ^ b * x 2 ^ c) = mo a * mo b * mo c
  have := integral_fintype_prod_eq_prod (fun (i : Fin 3) (t : ℝ) => t^(![a,b,c] i)) (μ := fun _ => nu1)
  --> this : (∫ (x : Fin 3 → ℝ), ∏ i, x i ^ ![a, b, c] i ∂Measure.pi fun x => nu1) = ∏ i, ∫ (x : ℝ), x ^ ![a, b, c] i ∂nu1
  simp only [Fin.prod_univ_three, nue, integral_pow] at this; /-> this : (∫ (x : Fin 3 → ℝ), x 0 ^ ![a, b, c] 0 * x 1 ^ ![a, b, c] 1 * x 2 ^ ![a, b, c] 2 ∂Measure.pi fun x => nu1) = ((1 / 2) ^ (![a, b, c] 0 + 1) - (-(1 / 2)) ^ (![a, b, c] 0 + 1)) / (↑(![a, b, c] 0) + 1) * (((1 / 2) ^ (![a, b, c] 1 + 1) - (-(1 / 2)) ^ (![a, b, c] 1 + 1)) / (↑(![a, b, c] 1) + 1)) * (((1 / 2) ^ (![a, b, c] 2 + 1) - (-(1 / 2)) ^ (![a, b, c] 2 + 1)) / (↑(![a, b, c] 2) + 1)) -/ exact this
def PP (m : ℝ) (D B x : V3) := m+∑ i, (D i*x i+B i*(3*x i^2-1/4))
set_option maxHeartbeats 4000000 in
set_option maxRecDepth 10000 in
lemma jp (m q l r : ℝ) (D B b : V3) : JJ (fun x => (q+∑ i, b i*x i)*PP m D B x^2-2*l*(r^2*(PP m D B x-m)^2+m^2*(∑ i, b i*x i)^2))
    ((q-(∑ i, b i^2)*l/6)*m^2+∑ i, ((q-2*l*r^2)*(D i^2/12+B i^2/20)+b i*D i*(m/6+B i/30))) := by
  have h :=  ((jm 5 0 0).mul (9*B 0^2*b 0))
  --> h : JJ (fun x => 9 * B 0 ^ 2 * b 0 * (x 0 ^ 5 * x 1 ^ 0 * x 2 ^ 0)) (9 * B 0 ^ 2 * b 0 * (mo 5 * mo 0 * mo 0))
  have h := h.add ((jm 4 1 0).mul (9*B 0^2*b 1))
  --> h : JJ (fun x => … + 9 * B 0 ^ 2 * b 1 * (x 0 ^ 4 * x 1 ^ 1 * x 2 ^ 0)) (9 * B 0 ^ 2 * b 0 * (mo 5 * mo 0 * mo 0) + 9 * B 0 ^ 2 * b 1 * (mo 4 * mo 1 * mo 0))
  have h := h.add ((jm 4 0 1).mul (9*B 0^2*b 2))
  --> h : JJ (fun x => … + 9 * B 0 ^ 2 * b 2 * (x 0 ^ 4 * x 1 ^ 0 * x 2 ^ 1)) (… + … + 9 * B 0 ^ 2 * b 2 * (mo 4 * mo 0 * mo 1))
  have h := h.add ((jm 4 0 0).mul (-18*B 0^2*l*r^2 + 9*B 0^2*q + 6*B 0*D 0*b 0))
  --> h : JJ (fun x => … + (-18 * B 0 ^ 2 * l * r ^ 2 + 9 * B 0 ^ 2 * q + 6 * B 0 * D 0 * b 0) * (x 0 ^ 4 * x 1 ^ 0 * x 2 ^ 0)) (… + … + (-18 * B 0 ^ 2 * l * r ^ 2 + 9 * B 0 ^ 2 * q + 6 * B 0 * D 0 * b 0) * (mo 4 * mo 0 * mo 0))
  have h := h.add ((jm 3 2 0).mul (18*B 0*B 1*b 0))
  --> h : JJ (fun x => … + 18 * B 0 * B 1 * b 0 * (x 0 ^ 3 * x 1 ^ 2 * x 2 ^ 0)) (… + … + 18 * B 0 * B 1 * b 0 * (mo 3 * mo 2 * mo 0))
  have h := h.add ((jm 3 1 0).mul (6*B 0*D 0*b 1 + 6*B 0*D 1*b 0))
  --> h : JJ (fun x => … + (6 * B 0 * D 0 * b 1 + 6 * B 0 * D 1 * b 0) * (x 0 ^ 3 * x 1 ^ 1 * x 2 ^ 0)) (… + … + (6 * B 0 * D 0 * b 1 + 6 * B 0 * D 1 * b 0) * (mo 3 * mo 1 * mo 0))
  have h := h.add ((jm 3 0 2).mul (18*B 0*B 2*b 0))
  --> h : JJ (fun x => … + 18 * B 0 * B 2 * b 0 * (x 0 ^ 3 * x 1 ^ 0 * x 2 ^ 2)) (… + … + 18 * B 0 * B 2 * b 0 * (mo 3 * mo 0 * mo 2))
  have h := h.add ((jm 3 0 1).mul (6*B 0*D 0*b 2 + 6*B 0*D 2*b 0))
  --> h : JJ (fun x => … + (6 * B 0 * D 0 * b 2 + 6 * B 0 * D 2 * b 0) * (x 0 ^ 3 * x 1 ^ 0 * x 2 ^ 1)) (… + … + (6 * B 0 * D 0 * b 2 + 6 * B 0 * D 2 * b 0) * (mo 3 * mo 0 * mo 1))
  have h := h.add ((jm 3 0 0).mul (-3*B 0^2*b 0/2 - 3*B 0*B 1*b 0/2 - 3*B 0*B 2*b 0/2 - 12*B 0*D 0*l*r^2 + 6*B 0*D 0*q + 6*B 0*b 0*m + D 0^2*b 0))
  --> h : JJ (fun x => … + (-3 * B 0 ^ 2 * b 0 / 2 - 3 * B 0 * B 1 * b 0 / 2 - 3 * B 0 * B 2 * b 0 / 2 - 12 * B 0 * D 0 * l * r ^ 2 + 6 * B 0 * D 0 * q + 6 * B 0 * b 0 * m + D 0 ^ 2 * b 0) * (x 0 ^ 3 * x 1 ^ 0 * x 2 ^ 0)) (… + … + (-3 * B 0 ^ 2 * b 0 / 2 - 3 * B 0 * B 1 * b 0 / 2 - 3 * B 0 * B 2 * b 0 / 2 - 12 * B 0 * D 0 * l * r ^ 2 + 6 * B 0 * D 0 * q + 6 * B 0 * b 0 * m + D 0 ^ 2 * b 0) * (mo 3 * mo 0 * mo 0))
  have h := h.add ((jm 2 3 0).mul (18*B 0*B 1*b 1))
  --> h : JJ (fun x => … + 18 * B 0 * B 1 * b 1 * (x 0 ^ 2 * x 1 ^ 3 * x 2 ^ 0)) (… + … + 18 * B 0 * B 1 * b 1 * (mo 2 * mo 3 * mo 0))
  have h := h.add ((jm 2 2 1).mul (18*B 0*B 1*b 2))
  --> h : JJ (fun x => … + 18 * B 0 * B 1 * b 2 * (x 0 ^ 2 * x 1 ^ 2 * x 2 ^ 1)) (… + … + 18 * B 0 * B 1 * b 2 * (mo 2 * mo 2 * mo 1))
  have h := h.add ((jm 2 2 0).mul (-36*B 0*B 1*l*r^2 + 18*B 0*B 1*q + 6*B 0*D 1*b 1 + 6*B 1*D 0*b 0))
  --> h : JJ (fun x => … + (-36 * B 0 * B 1 * l * r ^ 2 + 18 * B 0 * B 1 * q + 6 * B 0 * D 1 * b 1 + 6 * B 1 * D 0 * b 0) * (x 0 ^ 2 * x 1 ^ 2 * x 2 ^ 0)) (… + … + (-36 * B 0 * B 1 * l * r ^ 2 + 18 * B 0 * B 1 * q + 6 * B 0 * D 1 * b 1 + 6 * B 1 * D 0 * b 0) * (mo 2 * mo 2 * mo 0))
  have h := h.add ((jm 2 1 2).mul (18*B 0*B 2*b 1))
  --> h : JJ (fun x => … + 18 * B 0 * B 2 * b 1 * (x 0 ^ 2 * x 1 ^ 1 * x 2 ^ 2)) (… + … + 18 * B 0 * B 2 * b 1 * (mo 2 * mo 1 * mo 2))
  have h := h.add ((jm 2 1 1).mul (6*B 0*D 1*b 2 + 6*B 0*D 2*b 1))
  --> h : JJ (fun x => … + (6 * B 0 * D 1 * b 2 + 6 * B 0 * D 2 * b 1) * (x 0 ^ 2 * x 1 ^ 1 * x 2 ^ 1)) (… + … + (6 * B 0 * D 1 * b 2 + 6 * B 0 * D 2 * b 1) * (mo 2 * mo 1 * mo 1))
  have h := h.add ((jm 2 1 0).mul (-3*B 0^2*b 1/2 - 3*B 0*B 1*b 1/2 - 3*B 0*B 2*b 1/2 - 12*B 0*D 1*l*r^2 + 6*B 0*D 1*q + 6*B 0*b 1*m + D 0^2*b 1 + 2*D 0*D 1*b 0))
  have h := h.add ((jm 2 0 3).mul (18*B 0*B 2*b 2))
  have h := h.add ((jm 2 0 2).mul (-36*B 0*B 2*l*r^2 + 18*B 0*B 2*q + 6*B 0*D 2*b 2 + 6*B 2*D 0*b 0))
  have h := h.add ((jm 2 0 1).mul (-3*B 0^2*b 2/2 - 3*B 0*B 1*b 2/2 - 3*B 0*B 2*b 2/2 - 12*B 0*D 2*l*r^2 + 6*B 0*D 2*q + 6*B 0*b 2*m + D 0^2*b 2 + 2*D 0*D 2*b 0))
  have h := h.add ((jm 2 0 0).mul (3*B 0^2*l*r^2 - 3*B 0^2*q/2 + 3*B 0*B 1*l*r^2 - 3*B 0*B 1*q/2 + 3*B 0*B 2*l*r^2 - 3*B 0*B 2*q/2 - B 0*D 0*b 0/2 + 6*B 0*m*q - B 1*D 0*b 0/2 - B 2*D 0*b 0/2 - 2*D 0^2*l*r^2 + D 0^2*q + 2*D 0*b 0*m - 2*b 0^2*l*m^2))
  have h := h.add ((jm 1 4 0).mul (9*B 1^2*b 0))
  have h := h.add ((jm 1 3 0).mul (6*B 1*D 0*b 1 + 6*B 1*D 1*b 0))
  have h := h.add ((jm 1 2 2).mul (18*B 1*B 2*b 0))
  have h := h.add ((jm 1 2 1).mul (6*B 1*D 0*b 2 + 6*B 1*D 2*b 0))
  have h := h.add ((jm 1 2 0).mul (-3*B 0*B 1*b 0/2 - 3*B 1^2*b 0/2 - 3*B 1*B 2*b 0/2 - 12*B 1*D 0*l*r^2 + 6*B 1*D 0*q + 6*B 1*b 0*m + 2*D 0*D 1*b 1 + D 1^2*b 0))
  have h := h.add ((jm 1 1 2).mul (6*B 2*D 0*b 1 + 6*B 2*D 1*b 0))
  have h := h.add ((jm 1 1 1).mul (2*D 0*D 1*b 2 + 2*D 0*D 2*b 1 + 2*D 1*D 2*b 0))
  have h := h.add ((jm 1 1 0).mul (-B 0*D 0*b 1/2 - B 0*D 1*b 0/2 - B 1*D 0*b 1/2 - B 1*D 1*b 0/2 - B 2*D 0*b 1/2 - B 2*D 1*b 0/2 - 4*D 0*D 1*l*r^2 + 2*D 0*D 1*q + 2*D 0*b 1*m + 2*D 1*b 0*m - 4*b 0*b 1*l*m^2))
  have h := h.add ((jm 1 0 4).mul (9*B 2^2*b 0))
  have h := h.add ((jm 1 0 3).mul (6*B 2*D 0*b 2 + 6*B 2*D 2*b 0))
  have h := h.add ((jm 1 0 2).mul (-3*B 0*B 2*b 0/2 - 3*B 1*B 2*b 0/2 - 3*B 2^2*b 0/2 - 12*B 2*D 0*l*r^2 + 6*B 2*D 0*q + 6*B 2*b 0*m + 2*D 0*D 2*b 2 + D 2^2*b 0))
  have h := h.add ((jm 1 0 1).mul (-B 0*D 0*b 2/2 - B 0*D 2*b 0/2 - B 1*D 0*b 2/2 - B 1*D 2*b 0/2 - B 2*D 0*b 2/2 - B 2*D 2*b 0/2 - 4*D 0*D 2*l*r^2 + 2*D 0*D 2*q + 2*D 0*b 2*m + 2*D 2*b 0*m - 4*b 0*b 2*l*m^2))
  have h := h.add ((jm 1 0 0).mul (B 0^2*b 0/16 + B 0*B 1*b 0/8 + B 0*B 2*b 0/8 + B 0*D 0*l*r^2 - B 0*D 0*q/2 - B 0*b 0*m/2 + B 1^2*b 0/16 + B 1*B 2*b 0/8 + B 1*D 0*l*r^2 - B 1*D 0*q/2 - B 1*b 0*m/2 + B 2^2*b 0/16 + B 2*D 0*l*r^2 - B 2*D 0*q/2 - B 2*b 0*m/2 + 2*D 0*m*q + b 0*m^2))
  have h := h.add ((jm 0 5 0).mul (9*B 1^2*b 1))
  have h := h.add ((jm 0 4 1).mul (9*B 1^2*b 2))
  have h := h.add ((jm 0 4 0).mul (-18*B 1^2*l*r^2 + 9*B 1^2*q + 6*B 1*D 1*b 1))
  have h := h.add ((jm 0 3 2).mul (18*B 1*B 2*b 1))
  have h := h.add ((jm 0 3 1).mul (6*B 1*D 1*b 2 + 6*B 1*D 2*b 1))
  have h := h.add ((jm 0 3 0).mul (-3*B 0*B 1*b 1/2 - 3*B 1^2*b 1/2 - 3*B 1*B 2*b 1/2 - 12*B 1*D 1*l*r^2 + 6*B 1*D 1*q + 6*B 1*b 1*m + D 1^2*b 1))
  have h := h.add ((jm 0 2 3).mul (18*B 1*B 2*b 2))
  have h := h.add ((jm 0 2 2).mul (-36*B 1*B 2*l*r^2 + 18*B 1*B 2*q + 6*B 1*D 2*b 2 + 6*B 2*D 1*b 1))
  have h := h.add ((jm 0 2 1).mul (-3*B 0*B 1*b 2/2 - 3*B 1^2*b 2/2 - 3*B 1*B 2*b 2/2 - 12*B 1*D 2*l*r^2 + 6*B 1*D 2*q + 6*B 1*b 2*m + D 1^2*b 2 + 2*D 1*D 2*b 1))
  have h := h.add ((jm 0 2 0).mul (3*B 0*B 1*l*r^2 - 3*B 0*B 1*q/2 - B 0*D 1*b 1/2 + 3*B 1^2*l*r^2 - 3*B 1^2*q/2 + 3*B 1*B 2*l*r^2 - 3*B 1*B 2*q/2 - B 1*D 1*b 1/2 + 6*B 1*m*q - B 2*D 1*b 1/2 - 2*D 1^2*l*r^2 + D 1^2*q + 2*D 1*b 1*m - 2*b 1^2*l*m^2))
  have h := h.add ((jm 0 1 4).mul (9*B 2^2*b 1))
  have h := h.add ((jm 0 1 3).mul (6*B 2*D 1*b 2 + 6*B 2*D 2*b 1))
  have h := h.add ((jm 0 1 2).mul (-3*B 0*B 2*b 1/2 - 3*B 1*B 2*b 1/2 - 3*B 2^2*b 1/2 - 12*B 2*D 1*l*r^2 + 6*B 2*D 1*q + 6*B 2*b 1*m + 2*D 1*D 2*b 2 + D 2^2*b 1))
  have h := h.add ((jm 0 1 1).mul (-B 0*D 1*b 2/2 - B 0*D 2*b 1/2 - B 1*D 1*b 2/2 - B 1*D 2*b 1/2 - B 2*D 1*b 2/2 - B 2*D 2*b 1/2 - 4*D 1*D 2*l*r^2 + 2*D 1*D 2*q + 2*D 1*b 2*m + 2*D 2*b 1*m - 4*b 1*b 2*l*m^2))
  have h := h.add ((jm 0 1 0).mul (B 0^2*b 1/16 + B 0*B 1*b 1/8 + B 0*B 2*b 1/8 + B 0*D 1*l*r^2 - B 0*D 1*q/2 - B 0*b 1*m/2 + B 1^2*b 1/16 + B 1*B 2*b 1/8 + B 1*D 1*l*r^2 - B 1*D 1*q/2 - B 1*b 1*m/2 + B 2^2*b 1/16 + B 2*D 1*l*r^2 - B 2*D 1*q/2 - B 2*b 1*m/2 + 2*D 1*m*q + b 1*m^2))
  have h := h.add ((jm 0 0 5).mul (9*B 2^2*b 2))
  have h := h.add ((jm 0 0 4).mul (-18*B 2^2*l*r^2 + 9*B 2^2*q + 6*B 2*D 2*b 2))
  have h := h.add ((jm 0 0 3).mul (-3*B 0*B 2*b 2/2 - 3*B 1*B 2*b 2/2 - 3*B 2^2*b 2/2 - 12*B 2*D 2*l*r^2 + 6*B 2*D 2*q + 6*B 2*b 2*m + D 2^2*b 2))
  have h := h.add ((jm 0 0 2).mul (3*B 0*B 2*l*r^2 - 3*B 0*B 2*q/2 - B 0*D 2*b 2/2 + 3*B 1*B 2*l*r^2 - 3*B 1*B 2*q/2 - B 1*D 2*b 2/2 + 3*B 2^2*l*r^2 - 3*B 2^2*q/2 - B 2*D 2*b 2/2 + 6*B 2*m*q - 2*D 2^2*l*r^2 + D 2^2*q + 2*D 2*b 2*m - 2*b 2^2*l*m^2))
  have h := h.add ((jm 0 0 1).mul (B 0^2*b 2/16 + B 0*B 1*b 2/8 + B 0*B 2*b 2/8 + B 0*D 2*l*r^2 - B 0*D 2*q/2 - B 0*b 2*m/2 + B 1^2*b 2/16 + B 1*B 2*b 2/8 + B 1*D 2*l*r^2 - B 1*D 2*q/2 - B 1*b 2*m/2 + B 2^2*b 2/16 + B 2*D 2*l*r^2 - B 2*D 2*q/2 - B 2*b 2*m/2 + 2*D 2*m*q + b 2*m^2))
  have h := h.add ((jm 0 0 0).mul (-B 0^2*l*r^2/8 + B 0^2*q/16 - B 0*B 1*l*r^2/4 + B 0*B 1*q/8 - B 0*B 2*l*r^2/4 + B 0*B 2*q/8 - B 0*m*q/2 - B 1^2*l*r^2/8 + B 1^2*q/16 - B 1*B 2*l*r^2/4 + B 1*B 2*q/8 - B 1*m*q/2 - B 2^2*l*r^2/8 + B 2^2*q/16 - B 2*m*q/2 + m^2*q))
  exact h.cg (fun x => by simp only [PP, Fin.sum_univ_three]; ring) (by simp only [mo, Fin.sum_univ_three]; push_cast; ring)
def lg0 (t : ℝ) : ℝ := 1
def lg1 (t : ℝ) := t
def lg2 (t : ℝ) := 3*t^2-1/4
def lg3 (t : ℝ) := t^3-t*3/20
lemma lb0 {t : ℝ} (h : |t| ≤ 1/2) : |lg0 t| ≤ 1/1 := by simp [lg0]
lemma lb1 {t : ℝ} (h : |t| ≤ 1/2) : |lg1 t| ≤ 1/2 := by exact h
lemma lb2 {t : ℝ} (h : |t| ≤ 1/2) : |lg2 t| ≤ 1/2 := by unfold lg2; rw [abs_le] at *; /-> h : -(1 / 2) ≤ t ∧ t ≤ 1 / 2  ⊢ -(1 / 2) ≤ 3 * t ^ 2 - 1 / 4 ∧ 3 * t ^ 2 - 1 / 4 ≤ 1 / 2 -/ constructor <;> nlinarith
lemma lb3 {t : ℝ} (h : |t| ≤ 1/2) : |lg3 t| ≤ 1/20 := by unfold lg3; rw [abs_le] at *; /-> h : -(1 / 2) ≤ t ∧ t ≤ 1 / 2  ⊢ -(1 / 20) ≤ t ^ 3 - t * 3 / 20 ∧ t ^ 3 - t * 3 / 20 ≤ 1 / 20 -/ constructor <;> linarith [mul_nonneg (sub_nonneg.2 h.1) (sq_nonneg (t-1/4)), mul_nonneg (sub_nonneg.2 h.2) (sq_nonneg (t+1/4))]
lemma abm {a b c d : ℝ} (h : |a| ≤ c) (k : |b| ≤ d) : |a*b| ≤ c*d := by rw [abs_mul]; exact mul_le_mul h k (abs_nonneg _) ((abs_nonneg _).trans h)
def eta (e : ℕ → ℝ) (x : V3) : ℝ := e 4*lg2 (x 0)*lg0 (x 1)*lg0 (x 2)+e 5*lg0 (x 0)*lg2 (x 1)*lg0 (x 2)+e 6*lg0 (x 0)*lg0 (x 1)*lg2 (x 2)+e 7*lg0 (x 0)*lg0 (x 1)*lg3 (x 2)+e 8*lg0 (x 0)*lg1 (x 1)*lg1 (x 2)+e 9*lg0 (x 0)*lg1 (x 1)*lg2 (x 2)+e 10*lg0 (x 0)*lg2 (x 1)*lg1 (x 2)+e 11*lg0 (x 0)*lg3 (x 1)*lg0 (x 2)+e 12*lg1 (x 0)*lg0 (x 1)*lg1 (x 2)+e 13*lg1 (x 0)*lg0 (x 1)*lg2 (x 2)+e 14*lg1 (x 0)*lg1 (x 1)*lg0 (x 2)+e 15*lg1 (x 0)*lg1 (x 1)*lg1 (x 2)+e 16*lg1 (x 0)*lg2 (x 1)*lg0 (x 2)+e 17*lg2 (x 0)*lg0 (x 1)*lg1 (x 2)+e 18*lg2 (x 0)*lg1 (x 1)*lg0 (x 2)+e 19*lg3 (x 0)*lg0 (x 1)*lg0 (x 2)
def etn (e : ℕ → ℝ) : ℝ := e 4^(2:ℕ)/20+e 5^(2:ℕ)/20+e 6^(2:ℕ)/20+e 7^(2:ℕ)/2800+e 8^(2:ℕ)/144+e 9^(2:ℕ)/240+e 10^(2:ℕ)/240+e 11^(2:ℕ)/2800+e 12^(2:ℕ)/144+e 13^(2:ℕ)/240+e 14^(2:ℕ)/144+e 15^(2:ℕ)/1728+e 16^(2:ℕ)/240+e 17^(2:ℕ)/240+e 18^(2:ℕ)/240+e 19^(2:ℕ)/2800
def etm (e : ℕ → ℝ) : ℝ := abs (e 4)/2+abs (e 5)/2+abs (e 6)/2+abs (e 7)/20+abs (e 8)/4+abs (e 9)/4+abs (e 10)/4+abs (e 11)/20+abs (e 12)/4+abs (e 13)/4+abs (e 14)/4+abs (e 15)/8+abs (e 16)/4+abs (e 17)/4+abs (e 18)/4+abs (e 19)/20
@[fun_prop] lemma etc (e) : Continuous (eta e) := by unfold eta lg0 lg1 lg2 lg3; fun_prop
lemma etb (e) {x : V3} (h : ∀ i, |x i| ≤ 1/2) : -etm e ≤ eta e x ∧ eta e x ≤ etm e := by
  have h0 := abs_le.1 (abm (abm (abm (le_refl |e 4|) (lb2 (h 0))) (lb0 (h 1))) (lb0 (h 2)))
  --> h0 : -(|e 4| * (1 / 2) * (1 / 1) * (1 / 1)) ≤ e 4 * lg2 (x 0) * lg0 (x 1) * lg0 (x 2) ∧ e 4 * lg2 (x 0) * lg0 (x 1) * lg0 (x 2) ≤ |e 4| * (1 / 2) * (1 / 1) * (1 / 1)
  have h1 := abs_le.1 (abm (abm (abm (le_refl |e 5|) (lb0 (h 0))) (lb2 (h 1))) (lb0 (h 2)))
  --> h1 : -(|e 5| * (1 / 1) * (1 / 2) * (1 / 1)) ≤ e 5 * lg0 (x 0) * lg2 (x 1) * lg0 (x 2) ∧ e 5 * lg0 (x 0) * lg2 (x 1) * lg0 (x 2) ≤ |e 5| * (1 / 1) * (1 / 2) * (1 / 1)
  have h2 := abs_le.1 (abm (abm (abm (le_refl |e 6|) (lb0 (h 0))) (lb0 (h 1))) (lb2 (h 2)))
  --> h2 : -(|e 6| * (1 / 1) * (1 / 1) * (1 / 2)) ≤ e 6 * lg0 (x 0) * lg0 (x 1) * lg2 (x 2) ∧ e 6 * lg0 (x 0) * lg0 (x 1) * lg2 (x 2) ≤ |e 6| * (1 / 1) * (1 / 1) * (1 / 2)
  have h3 := abs_le.1 (abm (abm (abm (le_refl |e 7|) (lb0 (h 0))) (lb0 (h 1))) (lb3 (h 2)))
  --> h3 : -(|e 7| * (1 / 1) * (1 / 1) * (1 / 20)) ≤ e 7 * lg0 (x 0) * lg0 (x 1) * lg3 (x 2) ∧ e 7 * lg0 (x 0) * lg0 (x 1) * lg3 (x 2) ≤ |e 7| * (1 / 1) * (1 / 1) * (1 / 20)
  have h4 := abs_le.1 (abm (abm (abm (le_refl |e 8|) (lb0 (h 0))) (lb1 (h 1))) (lb1 (h 2)))
  --> h4 : -(|e 8| * (1 / 1) * (1 / 2) * (1 / 2)) ≤ e 8 * lg0 (x 0) * lg1 (x 1) * lg1 (x 2) ∧ e 8 * lg0 (x 0) * lg1 (x 1) * lg1 (x 2) ≤ |e 8| * (1 / 1) * (1 / 2) * (1 / 2)
  have h5 := abs_le.1 (abm (abm (abm (le_refl |e 9|) (lb0 (h 0))) (lb1 (h 1))) (lb2 (h 2)))
  --> h5 : -(|e 9| * (1 / 1) * (1 / 2) * (1 / 2)) ≤ e 9 * lg0 (x 0) * lg1 (x 1) * lg2 (x 2) ∧ e 9 * lg0 (x 0) * lg1 (x 1) * lg2 (x 2) ≤ |e 9| * (1 / 1) * (1 / 2) * (1 / 2)
  have h6 := abs_le.1 (abm (abm (abm (le_refl |e 10|) (lb0 (h 0))) (lb2 (h 1))) (lb1 (h 2)))
  --> h6 : -(|e 10| * (1 / 1) * (1 / 2) * (1 / 2)) ≤ e 10 * lg0 (x 0) * lg2 (x 1) * lg1 (x 2) ∧ e 10 * lg0 (x 0) * lg2 (x 1) * lg1 (x 2) ≤ |e 10| * (1 / 1) * (1 / 2) * (1 / 2)
  have h7 := abs_le.1 (abm (abm (abm (le_refl |e 11|) (lb0 (h 0))) (lb3 (h 1))) (lb0 (h 2)))
  --> h7 : -(|e 11| * (1 / 1) * (1 / 20) * (1 / 1)) ≤ e 11 * lg0 (x 0) * lg3 (x 1) * lg0 (x 2) ∧ e 11 * lg0 (x 0) * lg3 (x 1) * lg0 (x 2) ≤ |e 11| * (1 / 1) * (1 / 20) * (1 / 1)
  have h8 := abs_le.1 (abm (abm (abm (le_refl |e 12|) (lb1 (h 0))) (lb0 (h 1))) (lb1 (h 2)))
  --> h8 : -(|e 12| * (1 / 2) * (1 / 1) * (1 / 2)) ≤ e 12 * lg1 (x 0) * lg0 (x 1) * lg1 (x 2) ∧ e 12 * lg1 (x 0) * lg0 (x 1) * lg1 (x 2) ≤ |e 12| * (1 / 2) * (1 / 1) * (1 / 2)
  have h9 := abs_le.1 (abm (abm (abm (le_refl |e 13|) (lb1 (h 0))) (lb0 (h 1))) (lb2 (h 2)))
  --> h9 : -(|e 13| * (1 / 2) * (1 / 1) * (1 / 2)) ≤ e 13 * lg1 (x 0) * lg0 (x 1) * lg2 (x 2) ∧ e 13 * lg1 (x 0) * lg0 (x 1) * lg2 (x 2) ≤ |e 13| * (1 / 2) * (1 / 1) * (1 / 2)
  have h10 := abs_le.1 (abm (abm (abm (le_refl |e 14|) (lb1 (h 0))) (lb1 (h 1))) (lb0 (h 2)))
  --> h10 : -(|e 14| * (1 / 2) * (1 / 2) * (1 / 1)) ≤ e 14 * lg1 (x 0) * lg1 (x 1) * lg0 (x 2) ∧ e 14 * lg1 (x 0) * lg1 (x 1) * lg0 (x 2) ≤ |e 14| * (1 / 2) * (1 / 2) * (1 / 1)
  have h11 := abs_le.1 (abm (abm (abm (le_refl |e 15|) (lb1 (h 0))) (lb1 (h 1))) (lb1 (h 2)))
  --> h11 : -(|e 15| * (1 / 2) * (1 / 2) * (1 / 2)) ≤ e 15 * lg1 (x 0) * lg1 (x 1) * lg1 (x 2) ∧ e 15 * lg1 (x 0) * lg1 (x 1) * lg1 (x 2) ≤ |e 15| * (1 / 2) * (1 / 2) * (1 / 2)
  have h12 := abs_le.1 (abm (abm (abm (le_refl |e 16|) (lb1 (h 0))) (lb2 (h 1))) (lb0 (h 2)))
  --> h12 : -(|e 16| * (1 / 2) * (1 / 2) * (1 / 1)) ≤ e 16 * lg1 (x 0) * lg2 (x 1) * lg0 (x 2) ∧ e 16 * lg1 (x 0) * lg2 (x 1) * lg0 (x 2) ≤ |e 16| * (1 / 2) * (1 / 2) * (1 / 1)
  have h13 := abs_le.1 (abm (abm (abm (le_refl |e 17|) (lb2 (h 0))) (lb0 (h 1))) (lb1 (h 2)))
  --> h13 : -(|e 17| * (1 / 2) * (1 / 1) * (1 / 2)) ≤ e 17 * lg2 (x 0) * lg0 (x 1) * lg1 (x 2) ∧ e 17 * lg2 (x 0) * lg0 (x 1) * lg1 (x 2) ≤ |e 17| * (1 / 2) * (1 / 1) * (1 / 2)
  have h14 := abs_le.1 (abm (abm (abm (le_refl |e 18|) (lb2 (h 0))) (lb1 (h 1))) (lb0 (h 2)))
  --> h14 : -(|e 18| * (1 / 2) * (1 / 2) * (1 / 1)) ≤ e 18 * lg2 (x 0) * lg1 (x 1) * lg0 (x 2) ∧ e 18 * lg2 (x 0) * lg1 (x 1) * lg0 (x 2) ≤ |e 18| * (1 / 2) * (1 / 2) * (1 / 1)
  have h15 := abs_le.1 (abm (abm (abm (le_refl |e 19|) (lb3 (h 0))) (lb0 (h 1))) (lb0 (h 2)))
  --> h15 : -(|e 19| * (1 / 20) * (1 / 1) * (1 / 1)) ≤ e 19 * lg3 (x 0) * lg0 (x 1) * lg0 (x 2) ∧ e 19 * lg3 (x 0) * lg0 (x 1) * lg0 (x 2) ≤ |e 19| * (1 / 20) * (1 / 1) * (1 / 1)
  unfold eta etm; constructor <;> linarith
set_option maxHeartbeats 4000000 in
set_option maxRecDepth 10000 in
lemma je0 (e : ℕ → ℝ) : JJ (fun x => eta e x) (0) := by
  have h := ((jm 3 0 0).mul (e 19))
  --> h : JJ (fun x => e 19 * (x 0 ^ 3 * x 1 ^ 0 * x 2 ^ 0)) (e 19 * (mo 3 * mo 0 * mo 0))
  have h := h.add ((jm 2 1 0).mul (3*e 18))
  --> h : JJ (fun x => … + 3 * e 18 * (x 0 ^ 2 * x 1 ^ 1 * x 2 ^ 0)) (e 19 * (mo 3 * mo 0 * mo 0) + 3 * e 18 * (mo 2 * mo 1 * mo 0))
  have h := h.add ((jm 2 0 1).mul (3*e 17))
  --> h : JJ (fun x => … + 3 * e 17 * (x 0 ^ 2 * x 1 ^ 0 * x 2 ^ 1)) (e 19 * (mo 3 * mo 0 * mo 0) + 3 * e 18 * (mo 2 * mo 1 * mo 0) + 3 * e 17 * (mo 2 * mo 0 * mo 1))
  have h := h.add ((jm 2 0 0).mul (3*e 4))
  --> h : JJ (fun x => … + 3 * e 4 * (x 0 ^ 2 * x 1 ^ 0 * x 2 ^ 0)) (… + 3 * e 17 * (mo 2 * mo 0 * mo 1) + 3 * e 4 * (mo 2 * mo 0 * mo 0))
  have h := h.add ((jm 1 2 0).mul (3*e 16))
  --> h : JJ (fun x => … + 3 * e 16 * (x 0 ^ 1 * x 1 ^ 2 * x 2 ^ 0)) (… + 3 * e 4 * (mo 2 * mo 0 * mo 0) + 3 * e 16 * (mo 1 * mo 2 * mo 0))
  have h := h.add ((jm 1 1 1).mul (e 15))
  --> h : JJ (fun x => … + e 15 * (x 0 ^ 1 * x 1 ^ 1 * x 2 ^ 1)) (… + 3 * e 16 * (mo 1 * mo 2 * mo 0) + e 15 * (mo 1 * mo 1 * mo 1))
  have h := h.add ((jm 1 1 0).mul (e 14))
  --> h : JJ (fun x => … + e 14 * (x 0 ^ 1 * x 1 ^ 1 * x 2 ^ 0)) (… + e 15 * (mo 1 * mo 1 * mo 1) + e 14 * (mo 1 * mo 1 * mo 0))
  have h := h.add ((jm 1 0 2).mul (3*e 13))
  --> h : JJ (fun x => … + 3 * e 13 * (x 0 ^ 1 * x 1 ^ 0 * x 2 ^ 2)) (… + e 14 * (mo 1 * mo 1 * mo 0) + 3 * e 13 * (mo 1 * mo 0 * mo 2))
  have h := h.add ((jm 1 0 1).mul (e 12))
  --> h : JJ (fun x => … + e 12 * (x 0 ^ 1 * x 1 ^ 0 * x 2 ^ 1)) (… + 3 * e 13 * (mo 1 * mo 0 * mo 2) + e 12 * (mo 1 * mo 0 * mo 1))
  have h := h.add ((jm 1 0 0).mul (-e 13/4 - e 16/4 - 3*e 19/20))
  --> h : JJ (fun x => … + (-e 13 / 4 - e 16 / 4 - 3 * e 19 / 20) * (x 0 ^ 1 * x 1 ^ 0 * x 2 ^ 0)) (… + e 12 * (mo 1 * mo 0 * mo 1) + (-e 13 / 4 - e 16 / 4 - 3 * e 19 / 20) * (mo 1 * mo 0 * mo 0))
  have h := h.add ((jm 0 3 0).mul (e 11))
  --> h : JJ (fun x => … + e 11 * (x 0 ^ 0 * x 1 ^ 3 * x 2 ^ 0)) (… + … + e 11 * (mo 0 * mo 3 * mo 0))
  have h := h.add ((jm 0 2 1).mul (3*e 10))
  --> h : JJ (fun x => … + 3 * e 10 * (x 0 ^ 0 * x 1 ^ 2 * x 2 ^ 1)) (… + e 11 * (mo 0 * mo 3 * mo 0) + 3 * e 10 * (mo 0 * mo 2 * mo 1))
  have h := h.add ((jm 0 2 0).mul (3*e 5))
  --> h : JJ (fun x => … + 3 * e 5 * (x 0 ^ 0 * x 1 ^ 2 * x 2 ^ 0)) (… + 3 * e 10 * (mo 0 * mo 2 * mo 1) + 3 * e 5 * (mo 0 * mo 2 * mo 0))
  have h := h.add ((jm 0 1 2).mul (3*e 9))
  --> h : JJ (fun x => … + 3 * e 9 * (x 0 ^ 0 * x 1 ^ 1 * x 2 ^ 2)) (… + 3 * e 5 * (mo 0 * mo 2 * mo 0) + 3 * e 9 * (mo 0 * mo 1 * mo 2))
  have h := h.add ((jm 0 1 1).mul (e 8))
  --> h : JJ (fun x => … + e 8 * (x 0 ^ 0 * x 1 ^ 1 * x 2 ^ 1)) (… + 3 * e 9 * (mo 0 * mo 1 * mo 2) + e 8 * (mo 0 * mo 1 * mo 1))
  have h := h.add ((jm 0 1 0).mul (-3*e 11/20 - e 18/4 - e 9/4))
  --> h : JJ (fun x => … + (-3 * e 11 / 20 - e 18 / 4 - e 9 / 4) * (x 0 ^ 0 * x 1 ^ 1 * x 2 ^ 0)) (… + e 8 * (mo 0 * mo 1 * mo 1) + (-3 * e 11 / 20 - e 18 / 4 - e 9 / 4) * (mo 0 * mo 1 * mo 0))
  have h := h.add ((jm 0 0 3).mul (e 7))
  --> h : JJ (fun x => … + e 7 * (x 0 ^ 0 * x 1 ^ 0 * x 2 ^ 3)) (… + … + e 7 * (mo 0 * mo 0 * mo 3))
  have h := h.add ((jm 0 0 2).mul (3*e 6))
  --> h : JJ (fun x => … + 3 * e 6 * (x 0 ^ 0 * x 1 ^ 0 * x 2 ^ 2)) (… + e 7 * (mo 0 * mo 0 * mo 3) + 3 * e 6 * (mo 0 * mo 0 * mo 2))
  have h := h.add ((jm 0 0 1).mul (-e 10/4 - e 17/4 - 3*e 7/20))
  --> h : JJ (fun x => … + (-e 10 / 4 - e 17 / 4 - 3 * e 7 / 20) * (x 0 ^ 0 * x 1 ^ 0 * x 2 ^ 1)) (… + 3 * e 6 * (mo 0 * mo 0 * mo 2) + (-e 10 / 4 - e 17 / 4 - 3 * e 7 / 20) * (mo 0 * mo 0 * mo 1))
  have h := h.add ((jm 0 0 0).mul (-e 4/4 - e 5/4 - e 6/4))
  --> h : JJ (fun x => … + (-e 4 / 4 - e 5 / 4 - e 6 / 4) * (x 0 ^ 0 * x 1 ^ 0 * x 2 ^ 0)) (… + … + (-e 4 / 4 - e 5 / 4 - e 6 / 4) * (mo 0 * mo 0 * mo 0))
  exact h.cg (fun x => by simp only [eta, lg0, lg1, lg2, lg3, PP, Fin.sum_univ_three]; ring) (by simp only [etn, mo, Fin.sum_univ_three]; push_cast; ring)
set_option maxHeartbeats 4000000 in
set_option maxRecDepth 10000 in
lemma je1 (e : ℕ → ℝ) (m : ℝ) (D B : V3) : JJ (fun x => eta e x*(PP m D B x-m)) ((e 4*B 0+e 5*B 1+e 6*B 2)/20) := by
  have h := ((jm 5 0 0).mul (3*B 0*e 19))
  --> h : JJ (fun x => 3 * B 0 * e 19 * (x 0 ^ 5 * x 1 ^ 0 * x 2 ^ 0)) (3 * B 0 * e 19 * (mo 5 * mo 0 * mo 0))
  have h := h.add ((jm 4 1 0).mul (9*B 0*e 18))
  --> h : JJ (fun x => … + 9 * B 0 * e 18 * (x 0 ^ 4 * x 1 ^ 1 * x 2 ^ 0)) (3 * B 0 * e 19 * (mo 5 * mo 0 * mo 0) + 9 * B 0 * e 18 * (mo 4 * mo 1 * mo 0))
  have h := h.add ((jm 4 0 1).mul (9*B 0*e 17))
  --> h : JJ (fun x => … + 9 * B 0 * e 17 * (x 0 ^ 4 * x 1 ^ 0 * x 2 ^ 1)) (… + … + 9 * B 0 * e 17 * (mo 4 * mo 0 * mo 1))
  have h := h.add ((jm 4 0 0).mul (9*B 0*e 4 + D 0*e 19))
  --> h : JJ (fun x => … + (9 * B 0 * e 4 + D 0 * e 19) * (x 0 ^ 4 * x 1 ^ 0 * x 2 ^ 0)) (… + … + (9 * B 0 * e 4 + D 0 * e 19) * (mo 4 * mo 0 * mo 0))
  have h := h.add ((jm 3 2 0).mul (9*B 0*e 16 + 3*B 1*e 19))
  --> h : JJ (fun x => … + (9 * B 0 * e 16 + 3 * B 1 * e 19) * (x 0 ^ 3 * x 1 ^ 2 * x 2 ^ 0)) (… + … + (9 * B 0 * e 16 + 3 * B 1 * e 19) * (mo 3 * mo 2 * mo 0))
  have h := h.add ((jm 3 1 1).mul (3*B 0*e 15))
  --> h : JJ (fun x => … + 3 * B 0 * e 15 * (x 0 ^ 3 * x 1 ^ 1 * x 2 ^ 1)) (… + … + 3 * B 0 * e 15 * (mo 3 * mo 1 * mo 1))
  have h := h.add ((jm 3 1 0).mul (3*B 0*e 14 + 3*D 0*e 18 + D 1*e 19))
  --> h : JJ (fun x => … + (3 * B 0 * e 14 + 3 * D 0 * e 18 + D 1 * e 19) * (x 0 ^ 3 * x 1 ^ 1 * x 2 ^ 0)) (… + … + (3 * B 0 * e 14 + 3 * D 0 * e 18 + D 1 * e 19) * (mo 3 * mo 1 * mo 0))
  have h := h.add ((jm 3 0 2).mul (9*B 0*e 13 + 3*B 2*e 19))
  --> h : JJ (fun x => … + (9 * B 0 * e 13 + 3 * B 2 * e 19) * (x 0 ^ 3 * x 1 ^ 0 * x 2 ^ 2)) (… + … + (9 * B 0 * e 13 + 3 * B 2 * e 19) * (mo 3 * mo 0 * mo 2))
  have h := h.add ((jm 3 0 1).mul (3*B 0*e 12 + 3*D 0*e 17 + D 2*e 19))
  --> h : JJ (fun x => … + (3 * B 0 * e 12 + 3 * D 0 * e 17 + D 2 * e 19) * (x 0 ^ 3 * x 1 ^ 0 * x 2 ^ 1)) (… + … + (3 * B 0 * e 12 + 3 * D 0 * e 17 + D 2 * e 19) * (mo 3 * mo 0 * mo 1))
  have h := h.add ((jm 3 0 0).mul (-3*B 0*e 13/4 - 3*B 0*e 16/4 - 7*B 0*e 19/10 - B 1*e 19/4 - B 2*e 19/4 + 3*D 0*e 4))
  --> h : JJ (fun x => … + (-3 * B 0 * e 13 / 4 - 3 * B 0 * e 16 / 4 - 7 * B 0 * e 19 / 10 - B 1 * e 19 / 4 - B 2 * e 19 / 4 + 3 * D 0 * e 4) * (x 0 ^ 3 * x 1 ^ 0 * x 2 ^ 0)) (… + … + (-3 * B 0 * e 13 / 4 - 3 * B 0 * e 16 / 4 - 7 * B 0 * e 19 / 10 - B 1 * e 19 / 4 - B 2 * e 19 / 4 + 3 * D 0 * e 4) * (mo 3 * mo 0 * mo 0))
  have h := h.add ((jm 2 3 0).mul (3*B 0*e 11 + 9*B 1*e 18))
  --> h : JJ (fun x => … + (3 * B 0 * e 11 + 9 * B 1 * e 18) * (x 0 ^ 2 * x 1 ^ 3 * x 2 ^ 0)) (… + … + (3 * B 0 * e 11 + 9 * B 1 * e 18) * (mo 2 * mo 3 * mo 0))
  have h := h.add ((jm 2 2 1).mul (9*B 0*e 10 + 9*B 1*e 17))
  --> h : JJ (fun x => … + (9 * B 0 * e 10 + 9 * B 1 * e 17) * (x 0 ^ 2 * x 1 ^ 2 * x 2 ^ 1)) (… + … + (9 * B 0 * e 10 + 9 * B 1 * e 17) * (mo 2 * mo 2 * mo 1))
  have h := h.add ((jm 2 2 0).mul (9*B 0*e 5 + 9*B 1*e 4 + 3*D 0*e 16 + 3*D 1*e 18))
  --> h : JJ (fun x => … + (9 * B 0 * e 5 + 9 * B 1 * e 4 + 3 * D 0 * e 16 + 3 * D 1 * e 18) * (x 0 ^ 2 * x 1 ^ 2 * x 2 ^ 0)) (… + … + (9 * B 0 * e 5 + 9 * B 1 * e 4 + 3 * D 0 * e 16 + 3 * D 1 * e 18) * (mo 2 * mo 2 * mo 0))
  have h := h.add ((jm 2 1 2).mul (9*B 0*e 9 + 9*B 2*e 18))
  --> h : JJ (fun x => … + (9 * B 0 * e 9 + 9 * B 2 * e 18) * (x 0 ^ 2 * x 1 ^ 1 * x 2 ^ 2)) (… + … + (9 * B 0 * e 9 + 9 * B 2 * e 18) * (mo 2 * mo 1 * mo 2))
  have h := h.add ((jm 2 1 1).mul (3*B 0*e 8 + D 0*e 15 + 3*D 1*e 17 + 3*D 2*e 18))
  --> h : JJ (fun x => … + (3 * B 0 * e 8 + D 0 * e 15 + 3 * D 1 * e 17 + 3 * D 2 * e 18) * (x 0 ^ 2 * x 1 ^ 1 * x 2 ^ 1)) (… + … + (3 * B 0 * e 8 + D 0 * e 15 + 3 * D 1 * e 17 + 3 * D 2 * e 18) * (mo 2 * mo 1 * mo 1))
  have h := h.add ((jm 2 1 0).mul (-9*B 0*e 11/20 - 3*B 0*e 18/2 - 3*B 0*e 9/4 - 3*B 1*e 18/4 - 3*B 2*e 18/4 + D 0*e 14 + 3*D 1*e 4))
  --> h : JJ (fun x => … + (-9 * B 0 * e 11 / 20 - 3 * B 0 * e 18 / 2 - 3 * B 0 * e 9 / 4 - 3 * B 1 * e 18 / 4 - 3 * B 2 * e 18 / 4 + D 0 * e 14 + 3 * D 1 * e 4) * (x 0 ^ 2 * x 1 ^ 1 * x 2 ^ 0)) (… + … + (-9 * B 0 * e 11 / 20 - 3 * B 0 * e 18 / 2 - 3 * B 0 * e 9 / 4 - 3 * B 1 * e 18 / 4 - 3 * B 2 * e 18 / 4 + D 0 * e 14 + 3 * D 1 * e 4) * (mo 2 * mo 1 * mo 0))
  have h := h.add ((jm 2 0 3).mul (3*B 0*e 7 + 9*B 2*e 17))
  --> h : JJ (fun x => … + (3 * B 0 * e 7 + 9 * B 2 * e 17) * (x 0 ^ 2 * x 1 ^ 0 * x 2 ^ 3)) (… + … + (3 * B 0 * e 7 + 9 * B 2 * e 17) * (mo 2 * mo 0 * mo 3))
  have h := h.add ((jm 2 0 2).mul (9*B 0*e 6 + 9*B 2*e 4 + 3*D 0*e 13 + 3*D 2*e 17))
  --> h : JJ (fun x => … + (9 * B 0 * e 6 + 9 * B 2 * e 4 + 3 * D 0 * e 13 + 3 * D 2 * e 17) * (x 0 ^ 2 * x 1 ^ 0 * x 2 ^ 2)) (… + … + (9 * B 0 * e 6 + 9 * B 2 * e 4 + 3 * D 0 * e 13 + 3 * D 2 * e 17) * (mo 2 * mo 0 * mo 2))
  have h := h.add ((jm 2 0 1).mul (-3*B 0*e 10/4 - 3*B 0*e 17/2 - 9*B 0*e 7/20 - 3*B 1*e 17/4 - 3*B 2*e 17/4 + D 0*e 12 + 3*D 2*e 4))
  --> h : JJ (fun x => … + (-3 * B 0 * e 10 / 4 - 3 * B 0 * e 17 / 2 - 9 * B 0 * e 7 / 20 - 3 * B 1 * e 17 / 4 - 3 * B 2 * e 17 / 4 + D 0 * e 12 + 3 * D 2 * e 4) * (x 0 ^ 2 * x 1 ^ 0 * x 2 ^ 1)) (… + … + (-3 * B 0 * e 10 / 4 - 3 * B 0 * e 17 / 2 - 9 * B 0 * e 7 / 20 - 3 * B 1 * e 17 / 4 - 3 * B 2 * e 17 / 4 + D 0 * e 12 + 3 * D 2 * e 4) * (mo 2 * mo 0 * mo 1))
  have h := h.add ((jm 2 0 0).mul (-3*B 0*e 4/2 - 3*B 0*e 5/4 - 3*B 0*e 6/4 - 3*B 1*e 4/4 - 3*B 2*e 4/4 - D 0*e 13/4 - D 0*e 16/4 - 3*D 0*e 19/20))
  --> h : JJ (fun x => … + (-3 * B 0 * e 4 / 2 - 3 * B 0 * e 5 / 4 - 3 * B 0 * e 6 / 4 - 3 * B 1 * e 4 / 4 - 3 * B 2 * e 4 / 4 - D 0 * e 13 / 4 - D 0 * e 16 / 4 - 3 * D 0 * e 19 / 20) * (x 0 ^ 2 * x 1 ^ 0 * x 2 ^ 0)) (… + … + (-3 * B 0 * e 4 / 2 - 3 * B 0 * e 5 / 4 - 3 * B 0 * e 6 / 4 - 3 * B 1 * e 4 / 4 - 3 * B 2 * e 4 / 4 - D 0 * e 13 / 4 - D 0 * e 16 / 4 - 3 * D 0 * e 19 / 20) * (mo 2 * mo 0 * mo 0))
  have h := h.add ((jm 1 4 0).mul (9*B 1*e 16))
  --> h : JJ (fun x => … + 9 * B 1 * e 16 * (x 0 ^ 1 * x 1 ^ 4 * x 2 ^ 0)) (… + … + 9 * B 1 * e 16 * (mo 1 * mo 4 * mo 0))
  have h := h.add ((jm 1 3 1).mul (3*B 1*e 15))
  --> h : JJ (fun x => … + 3 * B 1 * e 15 * (x 0 ^ 1 * x 1 ^ 3 * x 2 ^ 1)) (… + … + 3 * B 1 * e 15 * (mo 1 * mo 3 * mo 1))
  have h := h.add ((jm 1 3 0).mul (3*B 1*e 14 + D 0*e 11 + 3*D 1*e 16))
  --> h : JJ (fun x => … + (3 * B 1 * e 14 + D 0 * e 11 + 3 * D 1 * e 16) * (x 0 ^ 1 * x 1 ^ 3 * x 2 ^ 0)) (… + … + (3 * B 1 * e 14 + D 0 * e 11 + 3 * D 1 * e 16) * (mo 1 * mo 3 * mo 0))
  have h := h.add ((jm 1 2 2).mul (9*B 1*e 13 + 9*B 2*e 16))
  --> h : JJ (fun x => … + (9 * B 1 * e 13 + 9 * B 2 * e 16) * (x 0 ^ 1 * x 1 ^ 2 * x 2 ^ 2)) (… + … + (9 * B 1 * e 13 + 9 * B 2 * e 16) * (mo 1 * mo 2 * mo 2))
  have h := h.add ((jm 1 2 1).mul (3*B 1*e 12 + 3*D 0*e 10 + D 1*e 15 + 3*D 2*e 16))
  --> h : JJ (fun x => … + (3 * B 1 * e 12 + 3 * D 0 * e 10 + D 1 * e 15 + 3 * D 2 * e 16) * (x 0 ^ 1 * x 1 ^ 2 * x 2 ^ 1)) (… + … + (3 * B 1 * e 12 + 3 * D 0 * e 10 + D 1 * e 15 + 3 * D 2 * e 16) * (mo 1 * mo 2 * mo 1))
  have h := h.add ((jm 1 2 0).mul (-3*B 0*e 16/4 - 3*B 1*e 13/4 - 3*B 1*e 16/2 - 9*B 1*e 19/20 - 3*B 2*e 16/4 + 3*D 0*e 5 + D 1*e 14))
  --> h : JJ (fun x => … + (-3 * B 0 * e 16 / 4 - 3 * B 1 * e 13 / 4 - 3 * B 1 * e 16 / 2 - 9 * B 1 * e 19 / 20 - 3 * B 2 * e 16 / 4 + 3 * D 0 * e 5 + D 1 * e 14) * (x 0 ^ 1 * x 1 ^ 2 * x 2 ^ 0)) (… + … + (-3 * B 0 * e 16 / 4 - 3 * B 1 * e 13 / 4 - 3 * B 1 * e 16 / 2 - 9 * B 1 * e 19 / 20 - 3 * B 2 * e 16 / 4 + 3 * D 0 * e 5 + D 1 * e 14) * (mo 1 * mo 2 * mo 0))
  have h := h.add ((jm 1 1 3).mul (3*B 2*e 15))
  --> h : JJ (fun x => … + 3 * B 2 * e 15 * (x 0 ^ 1 * x 1 ^ 1 * x 2 ^ 3)) (… + … + 3 * B 2 * e 15 * (mo 1 * mo 1 * mo 3))
  have h := h.add ((jm 1 1 2).mul (3*B 2*e 14 + 3*D 0*e 9 + 3*D 1*e 13 + D 2*e 15))
  --> h : JJ (fun x => … + (3 * B 2 * e 14 + 3 * D 0 * e 9 + 3 * D 1 * e 13 + D 2 * e 15) * (x 0 ^ 1 * x 1 ^ 1 * x 2 ^ 2)) (… + … + (3 * B 2 * e 14 + 3 * D 0 * e 9 + 3 * D 1 * e 13 + D 2 * e 15) * (mo 1 * mo 1 * mo 2))
  have h := h.add ((jm 1 1 1).mul (-B 0*e 15/4 - B 1*e 15/4 - B 2*e 15/4 + D 0*e 8 + D 1*e 12 + D 2*e 14))
  --> h : JJ (fun x => … + (-B 0 * e 15 / 4 - B 1 * e 15 / 4 - B 2 * e 15 / 4 + D 0 * e 8 + D 1 * e 12 + D 2 * e 14) * (x 0 ^ 1 * x 1 ^ 1 * x 2 ^ 1)) (… + … + (-B 0 * e 15 / 4 - B 1 * e 15 / 4 - B 2 * e 15 / 4 + D 0 * e 8 + D 1 * e 12 + D 2 * e 14) * (mo 1 * mo 1 * mo 1))
  have h := h.add ((jm 1 1 0).mul (-B 0*e 14/4 - B 1*e 14/4 - B 2*e 14/4 - 3*D 0*e 11/20 - D 0*e 18/4 - D 0*e 9/4 - D 1*e 13/4 - D 1*e 16/4 - 3*D 1*e 19/20))
  --> h : JJ (fun x => … + (-B 0 * e 14 / 4 - B 1 * e 14 / 4 - B 2 * e 14 / 4 - 3 * D 0 * e 11 / 20 - D 0 * e 18 / 4 - D 0 * e 9 / 4 - D 1 * e 13 / 4 - D 1 * e 16 / 4 - 3 * D 1 * e 19 / 20) * (x 0 ^ 1 * x 1 ^ 1 * x 2 ^ 0)) (… + … + (-B 0 * e 14 / 4 - B 1 * e 14 / 4 - B 2 * e 14 / 4 - 3 * D 0 * e 11 / 20 - D 0 * e 18 / 4 - D 0 * e 9 / 4 - D 1 * e 13 / 4 - D 1 * e 16 / 4 - 3 * D 1 * e 19 / 20) * (mo 1 * mo 1 * mo 0))
  have h := h.add ((jm 1 0 4).mul (9*B 2*e 13))
  --> h : JJ (fun x => … + 9 * B 2 * e 13 * (x 0 ^ 1 * x 1 ^ 0 * x 2 ^ 4)) (… + … + 9 * B 2 * e 13 * (mo 1 * mo 0 * mo 4))
  have h := h.add ((jm 1 0 3).mul (3*B 2*e 12 + D 0*e 7 + 3*D 2*e 13))
  --> h : JJ (fun x => … + (3 * B 2 * e 12 + D 0 * e 7 + 3 * D 2 * e 13) * (x 0 ^ 1 * x 1 ^ 0 * x 2 ^ 3)) (… + … + (3 * B 2 * e 12 + D 0 * e 7 + 3 * D 2 * e 13) * (mo 1 * mo 0 * mo 3))
  have h := h.add ((jm 1 0 2).mul (-3*B 0*e 13/4 - 3*B 1*e 13/4 - 3*B 2*e 13/2 - 3*B 2*e 16/4 - 9*B 2*e 19/20 + 3*D 0*e 6 + D 2*e 12))
  --> h : JJ (fun x => … + (-3 * B 0 * e 13 / 4 - 3 * B 1 * e 13 / 4 - 3 * B 2 * e 13 / 2 - 3 * B 2 * e 16 / 4 - 9 * B 2 * e 19 / 20 + 3 * D 0 * e 6 + D 2 * e 12) * (x 0 ^ 1 * x 1 ^ 0 * x 2 ^ 2)) (… + … + (-3 * B 0 * e 13 / 4 - 3 * B 1 * e 13 / 4 - 3 * B 2 * e 13 / 2 - 3 * B 2 * e 16 / 4 - 9 * B 2 * e 19 / 20 + 3 * D 0 * e 6 + D 2 * e 12) * (mo 1 * mo 0 * mo 2))
  have h := h.add ((jm 1 0 1).mul (-B 0*e 12/4 - B 1*e 12/4 - B 2*e 12/4 - D 0*e 10/4 - D 0*e 17/4 - 3*D 0*e 7/20 - D 2*e 13/4 - D 2*e 16/4 - 3*D 2*e 19/20))
  --> h : JJ (fun x => … + (-B 0 * e 12 / 4 - B 1 * e 12 / 4 - B 2 * e 12 / 4 - D 0 * e 10 / 4 - D 0 * e 17 / 4 - 3 * D 0 * e 7 / 20 - D 2 * e 13 / 4 - D 2 * e 16 / 4 - 3 * D 2 * e 19 / 20) * (x 0 ^ 1 * x 1 ^ 0 * x 2 ^ 1)) (… + … + (-B 0 * e 12 / 4 - B 1 * e 12 / 4 - B 2 * e 12 / 4 - D 0 * e 10 / 4 - D 0 * e 17 / 4 - 3 * D 0 * e 7 / 20 - D 2 * e 13 / 4 - D 2 * e 16 / 4 - 3 * D 2 * e 19 / 20) * (mo 1 * mo 0 * mo 1))
  have h := h.add ((jm 1 0 0).mul (B 0*e 13/16 + B 0*e 16/16 + 3*B 0*e 19/80 + B 1*e 13/16 + B 1*e 16/16 + 3*B 1*e 19/80 + B 2*e 13/16 + B 2*e 16/16 + 3*B 2*e 19/80 - D 0*e 4/4 - D 0*e 5/4 - D 0*e 6/4))
  have h := h.add ((jm 0 5 0).mul (3*B 1*e 11))
  have h := h.add ((jm 0 4 1).mul (9*B 1*e 10))
  have h := h.add ((jm 0 4 0).mul (9*B 1*e 5 + D 1*e 11))
  have h := h.add ((jm 0 3 2).mul (9*B 1*e 9 + 3*B 2*e 11))
  have h := h.add ((jm 0 3 1).mul (3*B 1*e 8 + 3*D 1*e 10 + D 2*e 11))
  have h := h.add ((jm 0 3 0).mul (-B 0*e 11/4 - 7*B 1*e 11/10 - 3*B 1*e 18/4 - 3*B 1*e 9/4 - B 2*e 11/4 + 3*D 1*e 5))
  have h := h.add ((jm 0 2 3).mul (3*B 1*e 7 + 9*B 2*e 10))
  have h := h.add ((jm 0 2 2).mul (9*B 1*e 6 + 9*B 2*e 5 + 3*D 1*e 9 + 3*D 2*e 10))
  have h := h.add ((jm 0 2 1).mul (-3*B 0*e 10/4 - 3*B 1*e 10/2 - 3*B 1*e 17/4 - 9*B 1*e 7/20 - 3*B 2*e 10/4 + D 1*e 8 + 3*D 2*e 5))
  have h := h.add ((jm 0 2 0).mul (-3*B 0*e 5/4 - 3*B 1*e 4/4 - 3*B 1*e 5/2 - 3*B 1*e 6/4 - 3*B 2*e 5/4 - 3*D 1*e 11/20 - D 1*e 18/4 - D 1*e 9/4))
  have h := h.add ((jm 0 1 4).mul (9*B 2*e 9))
  have h := h.add ((jm 0 1 3).mul (3*B 2*e 8 + D 1*e 7 + 3*D 2*e 9))
  have h := h.add ((jm 0 1 2).mul (-3*B 0*e 9/4 - 3*B 1*e 9/4 - 9*B 2*e 11/20 - 3*B 2*e 18/4 - 3*B 2*e 9/2 + 3*D 1*e 6 + D 2*e 8))
  have h := h.add ((jm 0 1 1).mul (-B 0*e 8/4 - B 1*e 8/4 - B 2*e 8/4 - D 1*e 10/4 - D 1*e 17/4 - 3*D 1*e 7/20 - 3*D 2*e 11/20 - D 2*e 18/4 - D 2*e 9/4))
  have h := h.add ((jm 0 1 0).mul (3*B 0*e 11/80 + B 0*e 18/16 + B 0*e 9/16 + 3*B 1*e 11/80 + B 1*e 18/16 + B 1*e 9/16 + 3*B 2*e 11/80 + B 2*e 18/16 + B 2*e 9/16 - D 1*e 4/4 - D 1*e 5/4 - D 1*e 6/4))
  have h := h.add ((jm 0 0 5).mul (3*B 2*e 7))
  have h := h.add ((jm 0 0 4).mul (9*B 2*e 6 + D 2*e 7))
  have h := h.add ((jm 0 0 3).mul (-B 0*e 7/4 - B 1*e 7/4 - 3*B 2*e 10/4 - 3*B 2*e 17/4 - 7*B 2*e 7/10 + 3*D 2*e 6))
  have h := h.add ((jm 0 0 2).mul (-3*B 0*e 6/4 - 3*B 1*e 6/4 - 3*B 2*e 4/4 - 3*B 2*e 5/4 - 3*B 2*e 6/2 - D 2*e 10/4 - D 2*e 17/4 - 3*D 2*e 7/20))
  have h := h.add ((jm 0 0 1).mul (B 0*e 10/16 + B 0*e 17/16 + 3*B 0*e 7/80 + B 1*e 10/16 + B 1*e 17/16 + 3*B 1*e 7/80 + B 2*e 10/16 + B 2*e 17/16 + 3*B 2*e 7/80 - D 2*e 4/4 - D 2*e 5/4 - D 2*e 6/4))
  have h := h.add ((jm 0 0 0).mul (B 0*e 4/16 + B 0*e 5/16 + B 0*e 6/16 + B 1*e 4/16 + B 1*e 5/16 + B 1*e 6/16 + B 2*e 4/16 + B 2*e 5/16 + B 2*e 6/16))
  exact h.cg (fun x => by simp only [eta, lg0, lg1, lg2, lg3, PP, Fin.sum_univ_three]; ring) (by simp only [etn, mo, Fin.sum_univ_three]; push_cast; ring)
set_option maxHeartbeats 4000000 in
set_option maxRecDepth 10000 in
lemma je2 (e : ℕ → ℝ) (b : V3) : JJ (fun x => eta e x*(eta e x+2*∑ i, b i*x i)) (etn e) := by
  have h := ((jm 6 0 0).mul (e 19^2))
  --> h : JJ (fun x => e 19 ^ 2 * (x 0 ^ 6 * x 1 ^ 0 * x 2 ^ 0)) (e 19 ^ 2 * (mo 6 * mo 0 * mo 0))
  have h := h.add ((jm 5 1 0).mul (6*e 18*e 19))
  --> h : JJ (fun x => … + 6 * e 18 * e 19 * (x 0 ^ 5 * x 1 ^ 1 * x 2 ^ 0)) (e 19 ^ 2 * (mo 6 * mo 0 * mo 0) + 6 * e 18 * e 19 * (mo 5 * mo 1 * mo 0))
  have h := h.add ((jm 5 0 1).mul (6*e 17*e 19))
  --> h : JJ (fun x => … + 6 * e 17 * e 19 * (x 0 ^ 5 * x 1 ^ 0 * x 2 ^ 1)) (e 19 ^ 2 * (mo 6 * mo 0 * mo 0) + … + 6 * e 17 * e 19 * (mo 5 * mo 0 * mo 1))
  have h := h.add ((jm 5 0 0).mul (6*e 19*e 4))
  --> h : JJ (fun x => … + 6 * e 19 * e 4 * (x 0 ^ 5 * x 1 ^ 0 * x 2 ^ 0)) (… + … + 6 * e 19 * e 4 * (mo 5 * mo 0 * mo 0))
  have h := h.add ((jm 4 2 0).mul (6*e 16*e 19 + 9*e 18^2))
  --> h : JJ (fun x => … + (6 * e 16 * e 19 + 9 * e 18 ^ 2) * (x 0 ^ 4 * x 1 ^ 2 * x 2 ^ 0)) (… + … + (6 * e 16 * e 19 + 9 * e 18 ^ 2) * (mo 4 * mo 2 * mo 0))
  have h := h.add ((jm 4 1 1).mul (2*e 15*e 19 + 18*e 17*e 18))
  --> h : JJ (fun x => … + (2 * e 15 * e 19 + 18 * e 17 * e 18) * (x 0 ^ 4 * x 1 ^ 1 * x 2 ^ 1)) (… + … + (2 * e 15 * e 19 + 18 * e 17 * e 18) * (mo 4 * mo 1 * mo 1))
  have h := h.add ((jm 4 1 0).mul (2*e 14*e 19 + 18*e 18*e 4))
  --> h : JJ (fun x => … + (2 * e 14 * e 19 + 18 * e 18 * e 4) * (x 0 ^ 4 * x 1 ^ 1 * x 2 ^ 0)) (… + … + (2 * e 14 * e 19 + 18 * e 18 * e 4) * (mo 4 * mo 1 * mo 0))
  have h := h.add ((jm 4 0 2).mul (6*e 13*e 19 + 9*e 17^2))
  --> h : JJ (fun x => … + (6 * e 13 * e 19 + 9 * e 17 ^ 2) * (x 0 ^ 4 * x 1 ^ 0 * x 2 ^ 2)) (… + … + (6 * e 13 * e 19 + 9 * e 17 ^ 2) * (mo 4 * mo 0 * mo 2))
  have h := h.add ((jm 4 0 1).mul (2*e 12*e 19 + 18*e 17*e 4))
  --> h : JJ (fun x => … + (2 * e 12 * e 19 + 18 * e 17 * e 4) * (x 0 ^ 4 * x 1 ^ 0 * x 2 ^ 1)) (… + … + (2 * e 12 * e 19 + 18 * e 17 * e 4) * (mo 4 * mo 0 * mo 1))
  have h := h.add ((jm 4 0 0).mul (2*b 0*e 19 - e 13*e 19/2 - e 16*e 19/2 - 3*e 19^2/10 + 9*e 4^2))
  --> h : JJ (fun x => … + (2 * b 0 * e 19 - e 13 * e 19 / 2 - e 16 * e 19 / 2 - 3 * e 19 ^ 2 / 10 + 9 * e 4 ^ 2) * (x 0 ^ 4 * x 1 ^ 0 * x 2 ^ 0)) (… + … + (2 * b 0 * e 19 - e 13 * e 19 / 2 - e 16 * e 19 / 2 - 3 * e 19 ^ 2 / 10 + 9 * e 4 ^ 2) * (mo 4 * mo 0 * mo 0))
  have h := h.add ((jm 3 3 0).mul (2*e 11*e 19 + 18*e 16*e 18))
  --> h : JJ (fun x => … + (2 * e 11 * e 19 + 18 * e 16 * e 18) * (x 0 ^ 3 * x 1 ^ 3 * x 2 ^ 0)) (… + … + (2 * e 11 * e 19 + 18 * e 16 * e 18) * (mo 3 * mo 3 * mo 0))
  have h := h.add ((jm 3 2 1).mul (6*e 10*e 19 + 6*e 15*e 18 + 18*e 16*e 17))
  --> h : JJ (fun x => … + (6 * e 10 * e 19 + 6 * e 15 * e 18 + 18 * e 16 * e 17) * (x 0 ^ 3 * x 1 ^ 2 * x 2 ^ 1)) (… + … + (6 * e 10 * e 19 + 6 * e 15 * e 18 + 18 * e 16 * e 17) * (mo 3 * mo 2 * mo 1))
  have h := h.add ((jm 3 2 0).mul (6*e 14*e 18 + 18*e 16*e 4 + 6*e 19*e 5))
  --> h : JJ (fun x => … + (6 * e 14 * e 18 + 18 * e 16 * e 4 + 6 * e 19 * e 5) * (x 0 ^ 3 * x 1 ^ 2 * x 2 ^ 0)) (… + … + (6 * e 14 * e 18 + 18 * e 16 * e 4 + 6 * e 19 * e 5) * (mo 3 * mo 2 * mo 0))
  have h := h.add ((jm 3 1 2).mul (18*e 13*e 18 + 6*e 15*e 17 + 6*e 19*e 9))
  --> h : JJ (fun x => … + (18 * e 13 * e 18 + 6 * e 15 * e 17 + 6 * e 19 * e 9) * (x 0 ^ 3 * x 1 ^ 1 * x 2 ^ 2)) (… + … + (18 * e 13 * e 18 + 6 * e 15 * e 17 + 6 * e 19 * e 9) * (mo 3 * mo 1 * mo 2))
  have h := h.add ((jm 3 1 1).mul (6*e 12*e 18 + 6*e 14*e 17 + 6*e 15*e 4 + 2*e 19*e 8))
  --> h : JJ (fun x => … + (6 * e 12 * e 18 + 6 * e 14 * e 17 + 6 * e 15 * e 4 + 2 * e 19 * e 8) * (x 0 ^ 3 * x 1 ^ 1 * x 2 ^ 1)) (… + … + (6 * e 12 * e 18 + 6 * e 14 * e 17 + 6 * e 15 * e 4 + 2 * e 19 * e 8) * (mo 3 * mo 1 * mo 1))
  have h := h.add ((jm 3 1 0).mul (6*b 0*e 18 + 2*b 1*e 19 - 3*e 11*e 19/10 - 3*e 13*e 18/2 + 6*e 14*e 4 - 3*e 16*e 18/2 - 7*e 18*e 19/5 - e 19*e 9/2))
  --> h : JJ (fun x => … + (6 * b 0 * e 18 + 2 * b 1 * e 19 - 3 * e 11 * e 19 / 10 - 3 * e 13 * e 18 / 2 + 6 * e 14 * e 4 - 3 * e 16 * e 18 / 2 - 7 * e 18 * e 19 / 5 - e 19 * e 9 / 2) * (x 0 ^ 3 * x 1 ^ 1 * x 2 ^ 0)) (… + … + (6 * b 0 * e 18 + 2 * b 1 * e 19 - 3 * e 11 * e 19 / 10 - 3 * e 13 * e 18 / 2 + 6 * e 14 * e 4 - 3 * e 16 * e 18 / 2 - 7 * e 18 * e 19 / 5 - e 19 * e 9 / 2) * (mo 3 * mo 1 * mo 0))
  have h := h.add ((jm 3 0 3).mul (18*e 13*e 17 + 2*e 19*e 7))
  --> h : JJ (fun x => … + (18 * e 13 * e 17 + 2 * e 19 * e 7) * (x 0 ^ 3 * x 1 ^ 0 * x 2 ^ 3)) (… + … + (18 * e 13 * e 17 + 2 * e 19 * e 7) * (mo 3 * mo 0 * mo 3))
  have h := h.add ((jm 3 0 2).mul (6*e 12*e 17 + 18*e 13*e 4 + 6*e 19*e 6))
  --> h : JJ (fun x => … + (6 * e 12 * e 17 + 18 * e 13 * e 4 + 6 * e 19 * e 6) * (x 0 ^ 3 * x 1 ^ 0 * x 2 ^ 2)) (… + … + (6 * e 12 * e 17 + 18 * e 13 * e 4 + 6 * e 19 * e 6) * (mo 3 * mo 0 * mo 2))
  have h := h.add ((jm 3 0 1).mul (6*b 0*e 17 + 2*b 2*e 19 - e 10*e 19/2 + 6*e 12*e 4 - 3*e 13*e 17/2 - 3*e 16*e 17/2 - 7*e 17*e 19/5 - 3*e 19*e 7/10))
  --> h : JJ (fun x => … + (6 * b 0 * e 17 + 2 * b 2 * e 19 - e 10 * e 19 / 2 + 6 * e 12 * e 4 - 3 * e 13 * e 17 / 2 - 3 * e 16 * e 17 / 2 - 7 * e 17 * e 19 / 5 - 3 * e 19 * e 7 / 10) * (x 0 ^ 3 * x 1 ^ 0 * x 2 ^ 1)) (… + … + (6 * b 0 * e 17 + 2 * b 2 * e 19 - e 10 * e 19 / 2 + 6 * e 12 * e 4 - 3 * e 13 * e 17 / 2 - 3 * e 16 * e 17 / 2 - 7 * e 17 * e 19 / 5 - 3 * e 19 * e 7 / 10) * (mo 3 * mo 0 * mo 1))
  have h := h.add ((jm 3 0 0).mul (6*b 0*e 4 - 3*e 13*e 4/2 - 3*e 16*e 4/2 - 7*e 19*e 4/5 - e 19*e 5/2 - e 19*e 6/2))
  --> h : JJ (fun x => … + (6 * b 0 * e 4 - 3 * e 13 * e 4 / 2 - 3 * e 16 * e 4 / 2 - 7 * e 19 * e 4 / 5 - e 19 * e 5 / 2 - e 19 * e 6 / 2) * (x 0 ^ 3 * x 1 ^ 0 * x 2 ^ 0)) (… + … + (6 * b 0 * e 4 - 3 * e 13 * e 4 / 2 - 3 * e 16 * e 4 / 2 - 7 * e 19 * e 4 / 5 - e 19 * e 5 / 2 - e 19 * e 6 / 2) * (mo 3 * mo 0 * mo 0))
  have h := h.add ((jm 2 4 0).mul (6*e 11*e 18 + 9*e 16^2))
  --> h : JJ (fun x => … + (6 * e 11 * e 18 + 9 * e 16 ^ 2) * (x 0 ^ 2 * x 1 ^ 4 * x 2 ^ 0)) (… + … + (6 * e 11 * e 18 + 9 * e 16 ^ 2) * (mo 2 * mo 4 * mo 0))
  have h := h.add ((jm 2 3 1).mul (18*e 10*e 18 + 6*e 11*e 17 + 6*e 15*e 16))
  --> h : JJ (fun x => … + (18 * e 10 * e 18 + 6 * e 11 * e 17 + 6 * e 15 * e 16) * (x 0 ^ 2 * x 1 ^ 3 * x 2 ^ 1)) (… + … + (18 * e 10 * e 18 + 6 * e 11 * e 17 + 6 * e 15 * e 16) * (mo 2 * mo 3 * mo 1))
  have h := h.add ((jm 2 3 0).mul (6*e 11*e 4 + 6*e 14*e 16 + 18*e 18*e 5))
  --> h : JJ (fun x => … + (6 * e 11 * e 4 + 6 * e 14 * e 16 + 18 * e 18 * e 5) * (x 0 ^ 2 * x 1 ^ 3 * x 2 ^ 0)) (… + … + (6 * e 11 * e 4 + 6 * e 14 * e 16 + 18 * e 18 * e 5) * (mo 2 * mo 3 * mo 0))
  have h := h.add ((jm 2 2 2).mul (18*e 10*e 17 + 18*e 13*e 16 + e 15^2 + 18*e 18*e 9))
  --> h : JJ (fun x => … + (18 * e 10 * e 17 + 18 * e 13 * e 16 + e 15 ^ 2 + 18 * e 18 * e 9) * (x 0 ^ 2 * x 1 ^ 2 * x 2 ^ 2)) (… + … + (18 * e 10 * e 17 + 18 * e 13 * e 16 + e 15 ^ 2 + 18 * e 18 * e 9) * (mo 2 * mo 2 * mo 2))
  have h := h.add ((jm 2 2 1).mul (18*e 10*e 4 + 6*e 12*e 16 + 2*e 14*e 15 + 18*e 17*e 5 + 6*e 18*e 8))
  --> h : JJ (fun x => … + (18 * e 10 * e 4 + 6 * e 12 * e 16 + 2 * e 14 * e 15 + 18 * e 17 * e 5 + 6 * e 18 * e 8) * (x 0 ^ 2 * x 1 ^ 2 * x 2 ^ 1)) (… + … + (18 * e 10 * e 4 + 6 * e 12 * e 16 + 2 * e 14 * e 15 + 18 * e 17 * e 5 + 6 * e 18 * e 8) * (mo 2 * mo 2 * mo 1))
  have h := h.add ((jm 2 2 0).mul (6*b 0*e 16 + 6*b 1*e 18 - 9*e 11*e 18/10 - 3*e 13*e 16/2 + e 14^2 - 3*e 16^2/2 - 9*e 16*e 19/10 - 3*e 18^2/2 - 3*e 18*e 9/2 + 18*e 4*e 5))
  have h := h.add ((jm 2 1 3).mul (6*e 13*e 15 + 18*e 17*e 9 + 6*e 18*e 7))
  have h := h.add ((jm 2 1 2).mul (2*e 12*e 15 + 6*e 13*e 14 + 6*e 17*e 8 + 18*e 18*e 6 + 18*e 4*e 9))
  have h := h.add ((jm 2 1 1).mul (2*b 0*e 15 + 6*b 1*e 17 + 6*b 2*e 18 - 3*e 10*e 18/2 - 9*e 11*e 17/10 + 2*e 12*e 14 - e 13*e 15/2 - e 15*e 16/2 - 3*e 15*e 19/10 - 3*e 17*e 18 - 3*e 17*e 9/2 - 9*e 18*e 7/10 + 6*e 4*e 8))
  have h := h.add ((jm 2 1 0).mul (2*b 0*e 14 + 6*b 1*e 4 - 9*e 11*e 4/10 - e 13*e 14/2 - e 14*e 16/2 - 3*e 14*e 19/10 - 3*e 18*e 4 - 3*e 18*e 5/2 - 3*e 18*e 6/2 - 3*e 4*e 9/2))
  have h := h.add ((jm 2 0 4).mul (9*e 13^2 + 6*e 17*e 7))
  have h := h.add ((jm 2 0 3).mul (6*e 12*e 13 + 18*e 17*e 6 + 6*e 4*e 7))
  have h := h.add ((jm 2 0 2).mul (6*b 0*e 13 + 6*b 2*e 17 - 3*e 10*e 17/2 + e 12^2 - 3*e 13^2/2 - 3*e 13*e 16/2 - 9*e 13*e 19/10 - 3*e 17^2/2 - 9*e 17*e 7/10 + 18*e 4*e 6))
  have h := h.add ((jm 2 0 1).mul (2*b 0*e 12 + 6*b 2*e 4 - 3*e 10*e 4/2 - e 12*e 13/2 - e 12*e 16/2 - 3*e 12*e 19/10 - 3*e 17*e 4 - 3*e 17*e 5/2 - 3*e 17*e 6/2 - 9*e 4*e 7/10))
  have h := h.add ((jm 2 0 0).mul (-b 0*e 13/2 - b 0*e 16/2 - 3*b 0*e 19/10 + e 13^2/16 + e 13*e 16/8 + 3*e 13*e 19/40 + e 16^2/16 + 3*e 16*e 19/40 + 9*e 19^2/400 - 3*e 4^2/2 - 3*e 4*e 5/2 - 3*e 4*e 6/2))
  have h := h.add ((jm 1 5 0).mul (6*e 11*e 16))
  have h := h.add ((jm 1 4 1).mul (18*e 10*e 16 + 2*e 11*e 15))
  have h := h.add ((jm 1 4 0).mul (2*e 11*e 14 + 18*e 16*e 5))
  have h := h.add ((jm 1 3 2).mul (6*e 10*e 15 + 6*e 11*e 13 + 18*e 16*e 9))
  have h := h.add ((jm 1 3 1).mul (6*e 10*e 14 + 2*e 11*e 12 + 6*e 15*e 5 + 6*e 16*e 8))
  have h := h.add ((jm 1 3 0).mul (2*b 0*e 11 + 6*b 1*e 16 - e 11*e 13/2 - 7*e 11*e 16/5 - 3*e 11*e 19/10 + 6*e 14*e 5 - 3*e 16*e 18/2 - 3*e 16*e 9/2))
  have h := h.add ((jm 1 2 3).mul (18*e 10*e 13 + 6*e 15*e 9 + 6*e 16*e 7))
  have h := h.add ((jm 1 2 2).mul (6*e 10*e 12 + 18*e 13*e 5 + 6*e 14*e 9 + 2*e 15*e 8 + 18*e 16*e 6))
  have h := h.add ((jm 1 2 1).mul (6*b 0*e 10 + 2*b 1*e 15 + 6*b 2*e 16 - 3*e 10*e 13/2 - 3*e 10*e 16 - 9*e 10*e 19/10 - 3*e 11*e 15/10 + 6*e 12*e 5 + 2*e 14*e 8 - e 15*e 18/2 - e 15*e 9/2 - 3*e 16*e 17/2 - 9*e 16*e 7/10))
  have h := h.add ((jm 1 2 0).mul (6*b 0*e 5 + 2*b 1*e 14 - 3*e 11*e 14/10 - 3*e 13*e 5/2 - e 14*e 18/2 - e 14*e 9/2 - 3*e 16*e 4/2 - 3*e 16*e 5 - 3*e 16*e 6/2 - 9*e 19*e 5/10))
  have h := h.add ((jm 1 1 4).mul (18*e 13*e 9 + 2*e 15*e 7))
  have h := h.add ((jm 1 1 3).mul (6*e 12*e 9 + 6*e 13*e 8 + 2*e 14*e 7 + 6*e 15*e 6))
  have h := h.add ((jm 1 1 2).mul (6*b 0*e 9 + 6*b 1*e 13 + 2*b 2*e 15 - e 10*e 15/2 - 9*e 11*e 13/10 + 2*e 12*e 8 - 3*e 13*e 18/2 - 3*e 13*e 9 + 6*e 14*e 6 - e 15*e 17/2 - 3*e 15*e 7/10 - 3*e 16*e 9/2 - 9*e 19*e 9/10))
  have h := h.add ((jm 1 1 1).mul (2*b 0*e 8 + 2*b 1*e 12 + 2*b 2*e 14 - e 10*e 14/2 - 3*e 11*e 12/10 - e 12*e 18/2 - e 12*e 9/2 - e 13*e 8/2 - e 14*e 17/2 - 3*e 14*e 7/10 - e 15*e 4/2 - e 15*e 5/2 - e 15*e 6/2 - e 16*e 8/2 - 3*e 19*e 8/10))
  have h := h.add ((jm 1 1 0).mul (-3*b 0*e 11/10 - b 0*e 18/2 - b 0*e 9/2 - b 1*e 13/2 - b 1*e 16/2 - 3*b 1*e 19/10 + 3*e 11*e 13/40 + 3*e 11*e 16/40 + 9*e 11*e 19/200 + e 13*e 18/8 + e 13*e 9/8 - e 14*e 4/2 - e 14*e 5/2 - e 14*e 6/2 + e 16*e 18/8 + e 16*e 9/8 + 3*e 18*e 19/40 + 3*e 19*e 9/40))
  have h := h.add ((jm 1 0 5).mul (6*e 13*e 7))
  have h := h.add ((jm 1 0 4).mul (2*e 12*e 7 + 18*e 13*e 6))
  have h := h.add ((jm 1 0 3).mul (2*b 0*e 7 + 6*b 2*e 13 - 3*e 10*e 13/2 + 6*e 12*e 6 - 3*e 13*e 17/2 - 7*e 13*e 7/5 - e 16*e 7/2 - 3*e 19*e 7/10))
  have h := h.add ((jm 1 0 2).mul (6*b 0*e 6 + 2*b 2*e 12 - e 10*e 12/2 - e 12*e 17/2 - 3*e 12*e 7/10 - 3*e 13*e 4/2 - 3*e 13*e 5/2 - 3*e 13*e 6 - 3*e 16*e 6/2 - 9*e 19*e 6/10))
  have h := h.add ((jm 1 0 1).mul (-b 0*e 10/2 - b 0*e 17/2 - 3*b 0*e 7/10 - b 2*e 13/2 - b 2*e 16/2 - 3*b 2*e 19/10 + e 10*e 13/8 + e 10*e 16/8 + 3*e 10*e 19/40 - e 12*e 4/2 - e 12*e 5/2 - e 12*e 6/2 + e 13*e 17/8 + 3*e 13*e 7/40 + e 16*e 17/8 + 3*e 16*e 7/40 + 3*e 17*e 19/40 + 9*e 19*e 7/200))
  have h := h.add ((jm 1 0 0).mul (-b 0*e 4/2 - b 0*e 5/2 - b 0*e 6/2 + e 13*e 4/8 + e 13*e 5/8 + e 13*e 6/8 + e 16*e 4/8 + e 16*e 5/8 + e 16*e 6/8 + 3*e 19*e 4/40 + 3*e 19*e 5/40 + 3*e 19*e 6/40))
  have h := h.add ((jm 0 6 0).mul (e 11^2))
  have h := h.add ((jm 0 5 1).mul (6*e 10*e 11))
  have h := h.add ((jm 0 5 0).mul (6*e 11*e 5))
  have h := h.add ((jm 0 4 2).mul (9*e 10^2 + 6*e 11*e 9))
  have h := h.add ((jm 0 4 1).mul (18*e 10*e 5 + 2*e 11*e 8))
  have h := h.add ((jm 0 4 0).mul (2*b 1*e 11 - 3*e 11^2/10 - e 11*e 18/2 - e 11*e 9/2 + 9*e 5^2))
  have h := h.add ((jm 0 3 3).mul (18*e 10*e 9 + 2*e 11*e 7))
  have h := h.add ((jm 0 3 2).mul (6*e 10*e 8 + 6*e 11*e 6 + 18*e 5*e 9))
  have h := h.add ((jm 0 3 1).mul (6*b 1*e 10 + 2*b 2*e 11 - 7*e 10*e 11/5 - 3*e 10*e 18/2 - 3*e 10*e 9/2 - e 11*e 17/2 - 3*e 11*e 7/10 + 6*e 5*e 8))
  have h := h.add ((jm 0 3 0).mul (6*b 1*e 5 - e 11*e 4/2 - 7*e 11*e 5/5 - e 11*e 6/2 - 3*e 18*e 5/2 - 3*e 5*e 9/2))
  have h := h.add ((jm 0 2 4).mul (6*e 10*e 7 + 9*e 9^2))
  have h := h.add ((jm 0 2 3).mul (18*e 10*e 6 + 6*e 5*e 7 + 6*e 8*e 9))
  have h := h.add ((jm 0 2 2).mul (6*b 1*e 9 + 6*b 2*e 10 - 3*e 10^2/2 - 3*e 10*e 17/2 - 9*e 10*e 7/10 - 9*e 11*e 9/10 - 3*e 18*e 9/2 + 18*e 5*e 6 + e 8^2 - 3*e 9^2/2))
  have h := h.add ((jm 0 2 1).mul (2*b 1*e 8 + 6*b 2*e 5 - 3*e 10*e 4/2 - 3*e 10*e 5 - 3*e 10*e 6/2 - 3*e 11*e 8/10 - 3*e 17*e 5/2 - e 18*e 8/2 - 9*e 5*e 7/10 - e 8*e 9/2))
  have h := h.add ((jm 0 2 0).mul (-3*b 1*e 11/10 - b 1*e 18/2 - b 1*e 9/2 + 9*e 11^2/400 + 3*e 11*e 18/40 + 3*e 11*e 9/40 + e 18^2/16 + e 18*e 9/8 - 3*e 4*e 5/2 - 3*e 5^2/2 - 3*e 5*e 6/2 + e 9^2/16))
  have h := h.add ((jm 0 1 5).mul (6*e 7*e 9))
  have h := h.add ((jm 0 1 4).mul (18*e 6*e 9 + 2*e 7*e 8))
  have h := h.add ((jm 0 1 3).mul (2*b 1*e 7 + 6*b 2*e 9 - 3*e 10*e 9/2 - 3*e 11*e 7/10 - 3*e 17*e 9/2 - e 18*e 7/2 + 6*e 6*e 8 - 7*e 7*e 9/5))
  have h := h.add ((jm 0 1 2).mul (6*b 1*e 6 + 2*b 2*e 8 - e 10*e 8/2 - 9*e 11*e 6/10 - e 17*e 8/2 - 3*e 18*e 6/2 - 3*e 4*e 9/2 - 3*e 5*e 9/2 - 3*e 6*e 9 - 3*e 7*e 8/10))
  have h := h.add ((jm 0 1 1).mul (-b 1*e 10/2 - b 1*e 17/2 - 3*b 1*e 7/10 - 3*b 2*e 11/10 - b 2*e 18/2 - b 2*e 9/2 + 3*e 10*e 11/40 + e 10*e 18/8 + e 10*e 9/8 + 3*e 11*e 17/40 + 9*e 11*e 7/200 + e 17*e 18/8 + e 17*e 9/8 + 3*e 18*e 7/40 - e 4*e 8/2 - e 5*e 8/2 - e 6*e 8/2 + 3*e 7*e 9/40))
  have h := h.add ((jm 0 1 0).mul (-b 1*e 4/2 - b 1*e 5/2 - b 1*e 6/2 + 3*e 11*e 4/40 + 3*e 11*e 5/40 + 3*e 11*e 6/40 + e 18*e 4/8 + e 18*e 5/8 + e 18*e 6/8 + e 4*e 9/8 + e 5*e 9/8 + e 6*e 9/8))
  have h := h.add ((jm 0 0 6).mul (e 7^2))
  have h := h.add ((jm 0 0 5).mul (6*e 6*e 7))
  have h := h.add ((jm 0 0 4).mul (2*b 2*e 7 - e 10*e 7/2 - e 17*e 7/2 + 9*e 6^2 - 3*e 7^2/10))
  have h := h.add ((jm 0 0 3).mul (6*b 2*e 6 - 3*e 10*e 6/2 - 3*e 17*e 6/2 - e 4*e 7/2 - e 5*e 7/2 - 7*e 6*e 7/5))
  have h := h.add ((jm 0 0 2).mul (-b 2*e 10/2 - b 2*e 17/2 - 3*b 2*e 7/10 + e 10^2/16 + e 10*e 17/8 + 3*e 10*e 7/40 + e 17^2/16 + 3*e 17*e 7/40 - 3*e 4*e 6/2 - 3*e 5*e 6/2 - 3*e 6^2/2 + 9*e 7^2/400))
  have h := h.add ((jm 0 0 1).mul (-b 2*e 4/2 - b 2*e 5/2 - b 2*e 6/2 + e 10*e 4/8 + e 10*e 5/8 + e 10*e 6/8 + e 17*e 4/8 + e 17*e 5/8 + e 17*e 6/8 + 3*e 4*e 7/40 + 3*e 5*e 7/40 + 3*e 6*e 7/40))
  have h := h.add ((jm 0 0 0).mul (e 4^2/16 + e 4*e 5/8 + e 4*e 6/8 + e 5^2/16 + e 5*e 6/8 + e 6^2/16))
  exact h.cg (fun x => by simp only [eta, lg0, lg1, lg2, lg3, PP, Fin.sum_univ_three]; ring) (by simp only [etn, mo, Fin.sum_univ_three]; push_cast; ring)
set_option maxHeartbeats 4000000 in
set_option maxRecDepth 10000 in
lemma je3 (m : ℝ) (D B : V3) : JJ (fun x => (PP m D B x-m)^2) (∑ i, (D i^2/12+B i^2/20)) := by
  have h := ((jm 4 0 0).mul (9*B 0^2))
  --> h : JJ (fun x => 9 * B 0 ^ 2 * (x 0 ^ 4 * x 1 ^ 0 * x 2 ^ 0)) (9 * B 0 ^ 2 * (mo 4 * mo 0 * mo 0))
  have h := h.add ((jm 3 0 0).mul (6*B 0*D 0))
  --> h : JJ (fun x => … + 6 * B 0 * D 0 * (x 0 ^ 3 * x 1 ^ 0 * x 2 ^ 0)) (9 * B 0 ^ 2 * (mo 4 * mo 0 * mo 0) + 6 * B 0 * D 0 * (mo 3 * mo 0 * mo 0))
  have h := h.add ((jm 2 2 0).mul (18*B 0*B 1))
  --> h : JJ (fun x => … + 18 * B 0 * B 1 * (x 0 ^ 2 * x 1 ^ 2 * x 2 ^ 0)) (9 * B 0 ^ 2 * (mo 4 * mo 0 * mo 0) + … + 18 * B 0 * B 1 * (mo 2 * mo 2 * mo 0))
  have h := h.add ((jm 2 1 0).mul (6*B 0*D 1))
  --> h : JJ (fun x => … + 6 * B 0 * D 1 * (x 0 ^ 2 * x 1 ^ 1 * x 2 ^ 0)) (… + … + 6 * B 0 * D 1 * (mo 2 * mo 1 * mo 0))
  have h := h.add ((jm 2 0 2).mul (18*B 0*B 2))
  --> h : JJ (fun x => … + 18 * B 0 * B 2 * (x 0 ^ 2 * x 1 ^ 0 * x 2 ^ 2)) (… + … + 18 * B 0 * B 2 * (mo 2 * mo 0 * mo 2))
  have h := h.add ((jm 2 0 1).mul (6*B 0*D 2))
  --> h : JJ (fun x => … + 6 * B 0 * D 2 * (x 0 ^ 2 * x 1 ^ 0 * x 2 ^ 1)) (… + … + 6 * B 0 * D 2 * (mo 2 * mo 0 * mo 1))
  have h := h.add ((jm 2 0 0).mul (-3*B 0^2/2 - 3*B 0*B 1/2 - 3*B 0*B 2/2 + D 0^2))
  --> h : JJ (fun x => … + (-3 * B 0 ^ 2 / 2 - 3 * B 0 * B 1 / 2 - 3 * B 0 * B 2 / 2 + D 0 ^ 2) * (x 0 ^ 2 * x 1 ^ 0 * x 2 ^ 0)) (… + … + (-3 * B 0 ^ 2 / 2 - 3 * B 0 * B 1 / 2 - 3 * B 0 * B 2 / 2 + D 0 ^ 2) * (mo 2 * mo 0 * mo 0))
  have h := h.add ((jm 1 2 0).mul (6*B 1*D 0))
  --> h : JJ (fun x => … + 6 * B 1 * D 0 * (x 0 ^ 1 * x 1 ^ 2 * x 2 ^ 0)) (… + … + 6 * B 1 * D 0 * (mo 1 * mo 2 * mo 0))
  have h := h.add ((jm 1 1 0).mul (2*D 0*D 1))
  --> h : JJ (fun x => … + 2 * D 0 * D 1 * (x 0 ^ 1 * x 1 ^ 1 * x 2 ^ 0)) (… + … + 2 * D 0 * D 1 * (mo 1 * mo 1 * mo 0))
  have h := h.add ((jm 1 0 2).mul (6*B 2*D 0))
  --> h : JJ (fun x => … + 6 * B 2 * D 0 * (x 0 ^ 1 * x 1 ^ 0 * x 2 ^ 2)) (… + … + 6 * B 2 * D 0 * (mo 1 * mo 0 * mo 2))
  have h := h.add ((jm 1 0 1).mul (2*D 0*D 2))
  --> h : JJ (fun x => … + 2 * D 0 * D 2 * (x 0 ^ 1 * x 1 ^ 0 * x 2 ^ 1)) (… + … + 2 * D 0 * D 2 * (mo 1 * mo 0 * mo 1))
  have h := h.add ((jm 1 0 0).mul (-B 0*D 0/2 - B 1*D 0/2 - B 2*D 0/2))
  --> h : JJ (fun x => … + (-B 0 * D 0 / 2 - B 1 * D 0 / 2 - B 2 * D 0 / 2) * (x 0 ^ 1 * x 1 ^ 0 * x 2 ^ 0)) (… + … + (-B 0 * D 0 / 2 - B 1 * D 0 / 2 - B 2 * D 0 / 2) * (mo 1 * mo 0 * mo 0))
  have h := h.add ((jm 0 4 0).mul (9*B 1^2))
  --> h : JJ (fun x => … + 9 * B 1 ^ 2 * (x 0 ^ 0 * x 1 ^ 4 * x 2 ^ 0)) (… + … + 9 * B 1 ^ 2 * (mo 0 * mo 4 * mo 0))
  have h := h.add ((jm 0 3 0).mul (6*B 1*D 1))
  --> h : JJ (fun x => … + 6 * B 1 * D 1 * (x 0 ^ 0 * x 1 ^ 3 * x 2 ^ 0)) (… + 9 * B 1 ^ 2 * (mo 0 * mo 4 * mo 0) + 6 * B 1 * D 1 * (mo 0 * mo 3 * mo 0))
  have h := h.add ((jm 0 2 2).mul (18*B 1*B 2))
  --> h : JJ (fun x => … + 18 * B 1 * B 2 * (x 0 ^ 0 * x 1 ^ 2 * x 2 ^ 2)) (… + … + 18 * B 1 * B 2 * (mo 0 * mo 2 * mo 2))
  have h := h.add ((jm 0 2 1).mul (6*B 1*D 2))
  --> h : JJ (fun x => … + 6 * B 1 * D 2 * (x 0 ^ 0 * x 1 ^ 2 * x 2 ^ 1)) (… + … + 6 * B 1 * D 2 * (mo 0 * mo 2 * mo 1))
  have h := h.add ((jm 0 2 0).mul (-3*B 0*B 1/2 - 3*B 1^2/2 - 3*B 1*B 2/2 + D 1^2))
  --> h : JJ (fun x => … + (-3 * B 0 * B 1 / 2 - 3 * B 1 ^ 2 / 2 - 3 * B 1 * B 2 / 2 + D 1 ^ 2) * (x 0 ^ 0 * x 1 ^ 2 * x 2 ^ 0)) (… + … + (-3 * B 0 * B 1 / 2 - 3 * B 1 ^ 2 / 2 - 3 * B 1 * B 2 / 2 + D 1 ^ 2) * (mo 0 * mo 2 * mo 0))
  have h := h.add ((jm 0 1 2).mul (6*B 2*D 1))
  --> h : JJ (fun x => … + 6 * B 2 * D 1 * (x 0 ^ 0 * x 1 ^ 1 * x 2 ^ 2)) (… + … + 6 * B 2 * D 1 * (mo 0 * mo 1 * mo 2))
  have h := h.add ((jm 0 1 1).mul (2*D 1*D 2))
  --> h : JJ (fun x => … + 2 * D 1 * D 2 * (x 0 ^ 0 * x 1 ^ 1 * x 2 ^ 1)) (… + … + 2 * D 1 * D 2 * (mo 0 * mo 1 * mo 1))
  have h := h.add ((jm 0 1 0).mul (-B 0*D 1/2 - B 1*D 1/2 - B 2*D 1/2))
  --> h : JJ (fun x => … + (-B 0 * D 1 / 2 - B 1 * D 1 / 2 - B 2 * D 1 / 2) * (x 0 ^ 0 * x 1 ^ 1 * x 2 ^ 0)) (… + … + (-B 0 * D 1 / 2 - B 1 * D 1 / 2 - B 2 * D 1 / 2) * (mo 0 * mo 1 * mo 0))
  have h := h.add ((jm 0 0 4).mul (9*B 2^2))
  --> h : JJ (fun x => … + 9 * B 2 ^ 2 * (x 0 ^ 0 * x 1 ^ 0 * x 2 ^ 4)) (… + … + 9 * B 2 ^ 2 * (mo 0 * mo 0 * mo 4))
  have h := h.add ((jm 0 0 3).mul (6*B 2*D 2))
  --> h : JJ (fun x => … + 6 * B 2 * D 2 * (x 0 ^ 0 * x 1 ^ 0 * x 2 ^ 3)) (… + 9 * B 2 ^ 2 * (mo 0 * mo 0 * mo 4) + 6 * B 2 * D 2 * (mo 0 * mo 0 * mo 3))
  have h := h.add ((jm 0 0 2).mul (-3*B 0*B 2/2 - 3*B 1*B 2/2 - 3*B 2^2/2 + D 2^2))
  --> h : JJ (fun x => … + (-3 * B 0 * B 2 / 2 - 3 * B 1 * B 2 / 2 - 3 * B 2 ^ 2 / 2 + D 2 ^ 2) * (x 0 ^ 0 * x 1 ^ 0 * x 2 ^ 2)) (… + … + (-3 * B 0 * B 2 / 2 - 3 * B 1 * B 2 / 2 - 3 * B 2 ^ 2 / 2 + D 2 ^ 2) * (mo 0 * mo 0 * mo 2))
  have h := h.add ((jm 0 0 1).mul (-B 0*D 2/2 - B 1*D 2/2 - B 2*D 2/2))
  --> h : JJ (fun x => … + (-B 0 * D 2 / 2 - B 1 * D 2 / 2 - B 2 * D 2 / 2) * (x 0 ^ 0 * x 1 ^ 0 * x 2 ^ 1)) (… + … + (-B 0 * D 2 / 2 - B 1 * D 2 / 2 - B 2 * D 2 / 2) * (mo 0 * mo 0 * mo 1))
  have h := h.add ((jm 0 0 0).mul (B 0^2/16 + B 0*B 1/8 + B 0*B 2/8 + B 1^2/16 + B 1*B 2/8 + B 2^2/16))
  --> h : JJ (fun x => … + (B 0 ^ 2 / 16 + B 0 * B 1 / 8 + B 0 * B 2 / 8 + B 1 ^ 2 / 16 + B 1 * B 2 / 8 + B 2 ^ 2 / 16) * (x 0 ^ 0 * x 1 ^ 0 * x 2 ^ 0)) (… + … + (B 0 ^ 2 / 16 + B 0 * B 1 / 8 + B 0 * B 2 / 8 + B 1 ^ 2 / 16 + B 1 * B 2 / 8 + B 2 ^ 2 / 16) * (mo 0 * mo 0 * mo 0))
  exact h.cg (fun x => by simp only [eta, lg0, lg1, lg2, lg3, PP, Fin.sum_univ_three]; ring) (by simp only [etn, mo, Fin.sum_univ_three]; push_cast; ring)
set_option maxHeartbeats 1000000 in
lemma cube (et : ℕ → ℝ) {v : V3 → ℝ} {g : Fin 3 → V3 → ℝ} (cv : Continuous v) (cg : ∀ i, Continuous (g i)) (d : ∀ i, PDv i v (g i))
    (k q l r m : ℝ) (b F G : V3) (k0 : 0 ≤ k) (l0 : 0 < l) (hm : II v = m) (hF : ∀ i, II (fun x => v (update x i (1/2))) = F i) (hG : ∀ i, II (fun x => v (update x i (-(1/2)))) = G i)
    (hq : ∀ x : V3, (∀ i, |x i| ≤ 1/2) → |q+(∑ i, b i*x i)+eta et x| ≤ r ∧ l⁻¹ ≤ 2*k+(q+∑ i, b i*x i)+eta et x) :
    m*(et 4*(F 0+G 0-2*m)+et 5*(F 1+G 1-2*m)+et 6*(F 2+G 2-2*m))/10+(q-2*l*etn et-(∑ i, b i^2)*l/6)*m^2+∑ i, ((k+(q-etm et-2*l*r^2)/12)*(F i-G i)^2+(3*k+(q-etm et-2*l*r^2)/20)*(F i+G i-2*m)^2+b i*(F i-G i)*(m/6+(F i+G i-2*m)/30)) ≤ II (fun x => k*∑ i, g i x^2+(q+(∑ i, b i*x i)+eta et x)*v x^2) := by
  obtain ⟨D, hD⟩ : ∃ D : V3, ∀ i, F i-G i = D i := ⟨_, fun _ => rfl⟩
  obtain ⟨B, hB⟩ : ∃ D : V3, ∀ i, F i+G i-2*m = D i := ⟨_, fun _ => rfl⟩
  have jx (i n) : JJ (fun x => x i^n) (mo n) := ⟨in3 (by fun_prop), by
    --> i : Fin 3;  n : ℕ  ⊢ (II fun x => x i ^ n) = mo n
    rw [← avI i (by fun_prop)]; /-> ⊢ II (av i fun x => x i ^ n) = mo n -/ exact ((jc (mo n)).cg (fun x => by simp only [av, update_self, nue, integral_pow, mo]) rfl).2⟩
  let w x := v x-PP m D B x
  have cw : Continuous w := by unfold w PP; /-> ⊢ Continuous fun x => v x - (m + ∑ i, (D i * x i + B i * (3 * x i ^ 2 - 1 / 4))) -/ fun_prop
  have w0 : JJ w 0 := by
    have z (i) := (((jx i 1).mul (D i)).add ((jx i 2).mul (3*B i))).add (jc (-B i/4))
    --> z : ∀ (i : Fin 3), JJ (fun x => D i * x i ^ 1 + 3 * B i * x i ^ 2 + -B i / 4) (D i * mo 1 + 3 * B i * mo 2 + -B i / 4)
    exact ((jj v).add (((((z 0).add (z 1)).add (z 2)).add (jc m)).mul (-1))).cg (fun x => by simp only [w, PP, Fin.sum_univ_three]; ring) (by simp only [hm, mo]; push_cast; /-> ⊢ m + -1 * (D 0 * (((1 / 2) ^ 2 - (-(1 / 2)) ^ 2) / (1 + 1)) + 3 * B 0 * (((1 / 2) ^ 3 - (-(1 / 2)) ^ 3) / (2 + 1)) + -B 0 / 4 + (D 1 * (((1 / 2) ^ 2 - (-(1 / 2)) ^ 2) / (1 + 1)) + 3 * B 1 * (((1 / 2) ^ 3 - (-(1 / 2)) ^ 3) / (2 + 1)) + -B 1 / 4) + (D 2 * (((1 / 2) ^ 2 - (-(1 / 2)) ^ 2) / (1 + 1)) + 3 * B 2 * (((1 / 2) ^ 3 - (-(1 / 2)) ^ 3) / (2 + 1)) + -B 2 / 4) + m) = 0 -/ ring)
  have dw (i) : PDv i w (fun x => g i x-(D i+6*B i*x i)) := fun x t => by
    --> i : Fin 3;  x : Fin 3 → ℝ;  t : ℝ
    --> ⊢ HasDerivAt (fun t => w (update x i t)) ((fun x => g i x - (D i + 6 * B i * x i)) (update x i t)) t
    refine (d i x t).sub ?_
    --> ⊢ HasDerivAt (fun t => PP m D B (update x i t)) (D i + 6 * B i * update x i t i) t
    have u (j) := hasDerivAt_pi.1 (hasDerivAt_update x i t) j
    --> u : ∀ (j : Fin 3), HasDerivAt (fun x_1 => update x i x_1 j) (Pi.single i 1 j) t
    refine ((HasDerivAt.fun_sum (u := .univ) fun j _ => ((u j).const_mul (D j)).fun_add (((((u j).fun_pow 2).const_mul 3).sub_const (1/4)).const_mul (B j))).const_add m).congr_deriv ?_
    --> ⊢ ∑ i_1, (D i_1 * Pi.single i 1 i_1 + B i_1 * (3 * (↑2 * update x i t i_1 ^ (2 - 1) * Pi.single i 1 i_1))) = D i + 6 * B i * update x i t i
    rw [Finset.sum_eq_single i (fun j _ h => by simp [h]) (by simp)]; simp; /-> ⊢ B i * (3 * (2 * t)) = 6 * B i * t -/ ring
  have gw (i) : II (fun x => (g i x-(D i+6*B i*x i))^2) = II (fun x => g i x^2)-D i^2-3*B i^2 := by
    have a := ftc cv (cg i) (d i)
    --> a : JJ (g i) ((II fun x => v (update x i (1 / 2))) - II fun x => v (update x i (-(1 / 2))))
    have b := ftc (i := i) (f := fun x => x i*v x) (g := fun x => 1*v x+x i*g i x) (by fun_prop) (by fun_prop) fun x t => by simp only [update_self]; /-> x : Fin 3 → ℝ;  t : ℝ  ⊢ HasDerivAt (fun t => t * v (update x i t)) (1 * v (update x i t) + t * g i (update x i t)) t -/ exact (hasDerivAt_id' t).mul (d i x t)
    --> hq : ∀ (x : V3), (∀ (i : Fin 3), |x i| ≤ 1 / 2) → |q + ∑ i, b✝ i * x i + eta et x| ≤ r ∧ l⁻¹ ≤ 2 * k + (q + ∑ i, b✝ i * x i) + eta et x
    --> b : JJ (fun x => 1 * v x + x i * g i x) ((II fun x => update x i (1 / 2) i * v (update x i (1 / 2))) - II fun x => update x i (-(1 / 2)) i * v (update x i (-(1 / 2))))
    simp only [update_self] at b
    --> b : JJ (fun x => 1 * v x + x i * g i x) ((II fun x => 1 / 2 * v (update x i (1 / 2))) - II fun x => -(1 / 2) * v (update x i (-(1 / 2))))
    rw [((jj fun x => v (update x i (1/2))).mul _).2, ((jj fun x => v (update x i (-(1/2)))).mul _).2] at b
    --> b : JJ (fun x => 1 * v x + x i * g i x) ((1 / 2 * II fun x => v (update x i (1 / 2))) - -(1 / 2) * II fun x => v (update x i (-(1 / 2))))
    exact ((((((((jj fun x => g i x^2).add (a.mul (-2*D i))).add (b.mul (-12*B i))).add ((jj v).mul (12*B i))).add (jc (D i^2))).add ((jx i 1).mul (12*D i*B i))).add ((jx i 2).mul (36*B i^2))).cg (fun x => by ring) (by simp only [hF, hG, hm, mo, ← hD, ← hB]; push_cast; ring)).2
  have p0 := po2 cw (by fun_prop) (dw 0) (avc 1 (avc 2 cw))
  --> p0 : (II fun x => (w x - av 0 (av 1 (av 2 w)) x) ^ 2) ≤ (1 / 2 * II fun x => (g 0 x - (D 0 + 6 * B 0 * x 0)) ^ 2) + II fun x => (w x - av 1 (av 2 w) x) ^ 2
  have p1 := po2 cw (by fun_prop) (dw 1) (avc 2 cw)
  --> p1 : (II fun x => (w x - av 1 (av 2 w) x) ^ 2) ≤ (1 / 2 * II fun x => (g 1 x - (D 1 + 6 * B 1 * x 1)) ^ 2) + II fun x => (w x - av 2 w x) ^ 2
  have p2 := po2 cw (by fun_prop) (dw 2) cw
  --> p2 : (II fun x => (w x - av 2 w x) ^ 2) ≤ (1 / 2 * II fun x => (g 2 x - (D 2 + 6 * B 2 * x 2)) ^ 2) + II fun x => (w x - w x) ^ 2
  simp only [gw, av3 cw, w0.2, sub_zero, sub_self, (jc _).2] at p0 p1 p2
  --> p0 : (II fun x => w x ^ 2) ≤ 1 / 2 * ((II fun x => g 0 x ^ 2) - D 0 ^ 2 - 3 * B 0 ^ 2) + …
  --> p1 : … ≤ 1 / 2 * ((II fun x => g 1 x ^ 2) - D 1 ^ 2 - 3 * B 1 ^ 2) + II fun x => (w x - av 2 w x) ^ 2
  --> p2 : (II fun x => (w x - av 2 w x) ^ 2) ≤ 1 / 2 * ((II fun x => g 2 x ^ 2) - D 2 ^ 2 - 3 * B 2 ^ 2) + 0 ^ 2
  have jq := jj fun x => (q+(∑ i, b i*x i)+eta et x)*v x^2
  --> jq : JJ (fun x => (q + ∑ i, b i * x i + eta et x) * v x ^ 2) (II fun x => (q + ∑ i, b i * x i + eta et x) * v x ^ 2)
  have L := ((((((jp m q l r D B b).add (w0.mul (2*q*m))).add ((je0 et).mul (m^2))).add ((je1 et m D B).mul (2*m))).add ((je2 et b).mul (-2*l*m^2))).add ((je3 m D B).mul (-etm et))).le (jq.add ((jj fun x => w x^2).mul (2*k))) fun x hx => by
    --> x : V3;  hx : ∀ (i : Fin 3), |x i| ≤ 1 / 2
    --> ⊢ (q + ∑ i, b i * x i) * PP m D B x ^ 2 - 2 * l * (r ^ 2 * (PP m D B x - m) ^ 2 + m ^ 2 * (∑ i, b i * x i) ^ 2) + 2 * q * m * w x + m ^ 2 * eta et x + 2 * m * (eta et x * (PP m D B x - m)) + -2 * l * m ^ 2 * (eta et x * (eta et x + 2 * ∑ i, b i * x i)) + -etm et * (PP m D B x - m) ^ 2 ≤ … + 2 * k * w x ^ 2
    obtain ⟨h1, h2⟩ := hq x hx
    --> h1 : |q + ∑ i, b i * x i + eta et x| ≤ r;  h2 : l⁻¹ ≤ 2 * k + (q + ∑ i, b i * x i) + eta et x
    rw [show v x = PP m D B x+w x by simp [w]]
    --> ⊢ … ≤ (q + ∑ i, b i * x i + eta et x) * (PP m D B x + w x) ^ 2 + 2 * k * w x ^ 2
    generalize w x = W, PP m D B x = P
    --> W P : ℝ
    --> ⊢ (q + ∑ i, b i * x i) * P ^ 2 - 2 * l * (r ^ 2 * (P - m) ^ 2 + m ^ 2 * (∑ i, b i * x i) ^ 2) + 2 * q * m * W + m ^ 2 * eta et x + 2 * m * (eta et x * (P - m)) + … + -etm et * (P - m) ^ 2 ≤ (q + ∑ i, b i * x i + eta et x) * (P + W) ^ 2 + 2 * k * W ^ 2
    generalize ∑ i, b i*x i = s at h1 h2 ⊢
    --> s : ℝ;  h1 : |q + s + eta et x| ≤ r;  h2 : l⁻¹ ≤ 2 * k + (q + s) + eta et x
    --> ⊢ (q + s) * P ^ 2 - 2 * l * (r ^ 2 * (P - m) ^ 2 + m ^ 2 * s ^ 2) + 2 * q * m * W + m ^ 2 * eta et x + 2 * m * (eta et x * (P - m)) + -2 * l * m ^ 2 * (eta et x * (eta et x + 2 * s)) + -etm et * (P - m) ^ 2 ≤ (q + s + eta et x) * (P + W) ^ 2 + 2 * k * W ^ 2
    have a := mul_le_mul_of_nonneg_right (sq_le_sq' (abs_le.1 h1).1 (abs_le.1 h1).2) (mul_nonneg l0.le (sq_nonneg (P-m)))
    --> a : (q + s + eta et x) ^ 2 * (l * (P - m) ^ 2) ≤ r ^ 2 * (l * (P - m) ^ 2)
    have c (z : ℝ) : 0 ≤ l⁻¹*W^2+2*W*z+l*z^2 := by rw [show l⁻¹*W^2+2*W*z+l*z^2 = (W+l*z)^2/l by field_simp; ring]; /-> ⊢ 0 ≤ (W + l * z) ^ 2 / l -/ positivity
    linarith [mul_le_mul_of_nonneg_right (etb et hx).1 (sq_nonneg (P-m)), c ((q+s+eta et x)*P-q*m), mul_le_mul_of_nonneg_right h2 (sq_nonneg W), mul_nonneg l0.le (sq_nonneg ((q+s+eta et x)*(P-m)-m*(s+eta et x)))]
  --> L : (q - (∑ i, b i ^ 2) * l / 6) * m ^ 2 + ∑ i, ((q - 2 * l * r ^ 2) * (D i ^ 2 / 12 + B i ^ 2 / 20) + b i * D i * (m / 6 + B i / 30)) + 2 * q * m * 0 + m ^ 2 * 0 + 2 * m * ((et 4 * B 0 + et 5 * B 1 + et 6 * B 2) / 20) + -2 * l * m ^ 2 * etn et + -etm et * ∑ i, (D i ^ 2 / 12 + B i ^ 2 / 20) ≤ (II fun x => (q + ∑ i, b i * x i + eta et x) * v x ^ 2) + 2 * k * II fun x => w x ^ 2
  have z (i) := jj fun x => g i x^2
  --> z : ∀ (i : Fin 3), JJ (fun x => g i x ^ 2) (II fun x => g i x ^ 2)
  have e : JJ (fun x => k*∑ i, g i x^2+(q+(∑ i, b i*x i)+eta et x)*v x^2) _ := (((((z 0).add (z 1)).add (z 2)).mul k).add jq).cg (fun x => by simp only [Fin.sum_univ_three]) rfl
  --> e : JJ (fun x => k * ∑ i, g i x ^ 2 + (q + ∑ i, b i * x i + eta et x) * v x ^ 2) (k * (((II fun x => g 0 x ^ 2) + II fun x => g 1 x ^ 2) + II fun x => g 2 x ^ 2) + II fun x => (q + ∑ i, b i * x i + eta et x) * v x ^ 2)
  rw [e.2]; simp only [hD, hB, Fin.sum_univ_three] at L ⊢
  linear_combination L+2*k*p0+2*k*p1+2*k*p2
def pt (c s x : V3) : Space := WithLp.toLp 2 fun i => c i+s i*x i
@[fun_prop] lemma ptc (c s) : Continuous (pt c s) := by unfold pt; /-> ⊢ Continuous fun x => WithLp.toLp 2 fun i => c i + s i * x i -/ fun_prop
def Mn (v : Space → ℝ) (c s : V3) := II fun x => v (pt c s x)
def box (c : V3) (s : ℝ) : Set Space := {x | ∀ i, |x i-c i| < s/2}
lemma boxm (c s) : MeasurableSet (box c s) := by
  simp only [box, Set.setOf_forall]; /-> ⊢ MeasurableSet (⋂ i, {x | |x.ofLp i - c i| < s / 2}) -/ exact .iInter fun i => measurableSet_lt (by fun_prop) (by fun_prop)
lemma boxI (c) {s : ℝ} (h : 0 < s) (f : Space → ℝ) : ∫ x in box c s, f x = s^3*Mn f c (fun _ => s) := by
  rw [← integral_indicator (boxm c s), ← (PiLp.volume_preserving_toLp (Fin 3)).integral_comp (MeasurableEquiv.toLp 2 _).measurableEmbedding, ← integral_add_left_eq_self _ c]
  --> ⊢ ∫ (x : V3), (box c s).indicator f (WithLp.toLp 2 (c + x)) ∂volume = s ^ 3 * Mn f c fun x => s
  have := Measure.integral_comp_smul_of_nonneg volume (fun x : V3 => (box c s).indicator f (WithLp.toLp 2 (c+x))) s (hR := h.le)
  --> this : ∫ (x : V3), (box c s).indicator f (WithLp.toLp 2 (c + s • x)) = (s ^ Module.finrank ℝ V3)⁻¹ • ∫ (x : V3), (box c s).indicator f (WithLp.toLp 2 (c + x))
  rw [Module.finrank_fin_fun, smul_eq_mul, eq_inv_mul_iff_mul_eq₀ (by positivity)] at this
  --> this : s ^ 3 * ∫ (x : V3), (box c s).indicator f (WithLp.toLp 2 (c + s • x)) = ∫ (x : V3), (box c s).indicator f (WithLp.toLp 2 (c + x))
  rw [← this, Mn, II, mu3e, volume_pi, ← setIntegral_congr_set Measure.pi_Ioo_ae_eq_pi_Icc, ← integral_indicator (.univ_pi fun _ => measurableSet_Ioo)]
  --> ⊢ (s ^ 3 * ∫ (x : V3), (box c s).indicator f (WithLp.toLp 2 (c + s • x)) ∂Measure.pi fun x => volume) = s ^ 3 * ∫ (x : Fin 3 → ℝ), (Set.univ.pi fun x => Set.Ioo (-(1 / 2)) (1 / 2)).indicator (fun x => f (pt c (fun x => s) x)) x ∂Measure.pi fun x => volume
  congr 2; funext x
  --> x : V3
  --> ⊢ (box c s).indicator f (WithLp.toLp 2 (c + s • x)) = (Set.univ.pi fun x => Set.Ioo (-(1 / 2)) (1 / 2)).indicator (fun x => f (pt c (fun x => s) x)) x
  have e : WithLp.toLp 2 (c+s•x) ∈ box c s ↔ x ∈ Set.univ.pi fun _ => Set.Ioo (-(1/2:ℝ)) (1/2) := by
    rw [Set.mem_univ_pi]; refine forall_congr' fun i => ?_
    --> i : Fin 3  ⊢ |(WithLp.toLp 2 (c + s • x)).ofLp i - c i| < s / 2 ↔ x i ∈ Set.Ioo (-(1 / 2)) (1 / 2)
    show |c i+s*x i-c i| < s/2 ↔ _
    --> ⊢ |c i + s * x i - c i| < s / 2 ↔ x i ∈ Set.Ioo (-(1 / 2)) (1 / 2)
    rw [Set.mem_Ioo, ← abs_lt, add_sub_cancel_left, abs_mul, abs_of_pos h]; /-> ⊢ s * |x i| < s / 2 ↔ |x i| < 1 / 2 -/ constructor <;> intro <;> nlinarith
  --> e : WithLp.toLp 2 (c + s • x) ∈ box c s ↔ x ∈ Set.univ.pi fun x => Set.Ioo (-(1 / 2)) (1 / 2)
  classical exact (Set.indicator_apply _ _ _).trans ((if_congr e rfl rfl).trans (Set.indicator_apply _ (fun x => f (pt c (fun _ => s) x)) _).symm)
lemma boxV (c) {s : ℝ} (h : 0 < s) : volume (box c s) = ENNReal.ofReal (s^3) := by
  have : (volume (box c s)).toReal = s^3 := by simpa [Mn, II, Measure.real] using boxI c h (fun _ => 1)
  rw [← this, ENNReal.ofReal_toReal]; intro e; rw [e] at this; /-> this : ⊤.toReal = s ^ 3;  e : volume (box c s) = ⊤  ⊢ False -/ exact (pow_pos h 3).ne this
end EA
end
end
section
noncomputable section
namespace EA
open Numerics
open Lean Elab Tactic in
/-- Like `exact`, leaving the definitional unfolding to the kernel. -/
elab "kexact " t:term : tactic => withMainContext do (← getMainGoal).assign (← elabTerm t none)
def TM (ξ : Fin 3 → ℝ) (v a b c d e : ℝ) := |v-(a+(b*ξ 0+c*ξ 1+d*ξ 2))| ≤ e
def ph (t : ℝ) := (max √t 0.00004)⁻¹
def ds (a b c d x y z : ℝ) := (x-a)^2+(y-b)^2+(z-c)^2+d
def Low (F : ℝ → ℝ → ℝ → ℝ → ℝ → ℝ → ℝ → ℝ) (E : ℝ → ℝ → ℝ → ℝ) := ∀ x y z h a b c (ξ : Fin 3 → ℝ), (∀ i, |ξ i| ≤ 1) → F x y z h a b c+h*(a*ξ 0+b*ξ 1+c*ξ 2) ≤ E (x+h*ξ 0) (y+h*ξ 1) (z+h*ξ 2)
lemma phe {t : ℝ} (h : 0.00000001 < t) : ph t = (√t)⁻¹ := by
  rw [ph, max_eq_left]; apply Real.le_sqrt_of_sq_le; /-> ⊢ 4e-5 ^ 2 ≤ t -/ linarith
section
variable {ξ : Fin 3 → ℝ} {v a b c d e v' a' b' c' d' e' : ℝ}
lemma radb (H : ∀ i, |ξ i| ≤ 1) (b c d) : |b*ξ 0+c*ξ 1+d*ξ 2| ≤ rad b c d := by
  have this (b i) : |b*ξ i| ≤ |b| := by rw [abs_mul]; /-> ⊢ |b| * |ξ i| ≤ |b| -/ exact mul_le_of_le_one_right (abs_nonneg _) (H i)
  exact (abs_add_three _ _ _).trans (add_le_add_three (this _ _) (this _ _) (this _ _))
lemma tq (H : ∀ i, |ξ i| ≤ 1) (h : ℝ) : |h^2*(ξ 0^2+ξ 1^2+ξ 2^2-3/2)| ≤ 3*h*h/2 := by
  have this (i) := mul_le_mul_of_nonneg_left ((sq_le_one_iff_abs_le_one _).2 (H i)) (sq_nonneg h)
  --> this : ∀ (i : Fin 3), h ^ 2 * ξ i ^ 2 ≤ h ^ 2 * 1
  rw [abs_le]; /-> ⊢ -(3 * h * h / 2) ≤ … ∧ h ^ 2 * (ξ 0 ^ 2 + ξ 1 ^ 2 + ξ 2 ^ 2 - 3 / 2) ≤ 3 * h * h / 2 -/ constructor <;> linarith [this 0, this 1, this 2, sq_nonneg (h*ξ 0), sq_nonneg (h*ξ 1), sq_nonneg (h*ξ 2)]
lemma tquad (H : ∀ i, |ξ i| ≤ 1) (x y z h a b c d e : ℝ) : TM ξ (qd a b c d e (x+h*ξ 0) (y+h*ξ 1) (z+h*ξ 2)) (qd a b c d e x y z+a*(3*h*h/2)) ((2*a*x+b)*h) ((2*a*y+c)*h) ((2*a*z+d)*h) (|a| *(3*h*h/2)) := by
  unfold TM qd; push_cast
  --> ⊢ |a * ((x + h * ξ 0) * (x + h * ξ 0) + (y + h * ξ 1) * (y + h * ξ 1) + (z + h * ξ 2) * (z + h * ξ 2)) + b * (x + h * ξ 0) + c * (y + h * ξ 1) + d * (z + h * ξ 2) + e - (a * (x * x + y * y + z * z) + b * x + c * y + d * z + e + a * (3 * h * h / 2) + ((2 * a * x + b) * h * ξ 0 + (2 * a * y + c) * h * ξ 1 + (2 * a * z + d) * h * ξ 2))| ≤ |a| * (3 * h * h / 2)
  refine le_trans (le_of_eq ?_) (mul_le_mul_of_nonneg_left (tq H h) (abs_nonneg a)); rw [← abs_mul]; congr 1; /-> ⊢ … = a * (h ^ 2 * (ξ 0 ^ 2 + ξ 1 ^ 2 + ξ 2 ^ 2 - 3 / 2)) -/ ring
lemma tdist (H : ∀ i, |ξ i| ≤ 1) (x y z h a b c d : ℝ) : TM ξ (ds a b c d (x+h*ξ 0) (y+h*ξ 1) (z+h*ξ 2)) ((x-a)^2+(y-b)^2+(z-c)^2+d+3*h*h/2) (2*(x-a)*h) (2*(y-b)*h) (2*(z-c)*h) (3*h*h/2) := by
  unfold TM ds; push_cast
  --> ⊢ |(x + h * ξ 0 - a) ^ 2 + (y + h * ξ 1 - b) ^ 2 + (z + h * ξ 2 - c) ^ 2 + d - (… + 3 * h * h / 2 + (2 * (x - a) * h * ξ 0 + 2 * (y - b) * h * ξ 1 + 2 * (z - c) * h * ξ 2))| ≤ 3 * h * h / 2
  refine le_trans (le_of_eq ?_) (tq H h); congr 1; /-> ⊢ … = h ^ 2 * (ξ 0 ^ 2 + ξ 1 ^ 2 + ξ 2 ^ 2 - 3 / 2) -/ ring
lemma tlin0 (ξ : Fin 3 → ℝ) (x h p : ℝ) : TM ξ (x+h*ξ 0-p) (x-p) h (0) (0) (0) := by simp [TM]; /-> ⊢ x + h * ξ 0 - p - (x - p + h * ξ 0) = 0 -/ ring
lemma tlin1 (ξ : Fin 3 → ℝ) (x h p : ℝ) : TM ξ (x+h*ξ 1-p) (x-p) (0) h (0) (0) := by simp [TM]; /-> ⊢ x + h * ξ 1 - p - (x - p + h * ξ 1) = 0 -/ ring
lemma tlin2 (ξ : Fin 3 → ℝ) (x h p : ℝ) : TM ξ (x+h*ξ 2-p) (x-p) (0) (0) h (0) := by simp [TM]; /-> ⊢ x + h * ξ 2 - p - (x - p + h * ξ 2) = 0 -/ ring
lemma tadd (s : TM ξ v a b c d e) (t : TM ξ v' a' b' c' d' e') : TM ξ (v+v') (a+a') (b+b') (c+c') (d+d') (e+e') := by
  simp only [TM, abs_le] at *; /-> s : -e ≤ v - (a + (b * ξ 0 + c * ξ 1 + d * ξ 2)) ∧ v - (a + (b * ξ 0 + c * ξ 1 + d * ξ 2)) ≤ e;  t : -e' ≤ v' - (a' + (b' * ξ 0 + c' * ξ 1 + d' * ξ 2)) ∧ v' - (a' + (b' * ξ 0 + c' * ξ 1 + d' * ξ 2)) ≤ e'  ⊢ -(e + e') ≤ v + v' - (a + a' + ((b + b') * ξ 0 + (c + c') * ξ 1 + (d + d') * ξ 2)) ∧ v + v' - (a + a' + ((b + b') * ξ 0 + (c + c') * ξ 1 + (d + d') * ξ 2)) ≤ e + e' -/ constructor <;> linarith
lemma tsh (k : ℝ) (s : TM ξ v a b c d e) : TM ξ (v+k) (a+k) b c d e := by
  simp only [TM, abs_le] at *; /-> s : -e ≤ v - (a + (b * ξ 0 + c * ξ 1 + d * ξ 2)) ∧ v - (a + (b * ξ 0 + c * ξ 1 + d * ξ 2)) ≤ e  ⊢ -e ≤ v + k - (a + k + (b * ξ 0 + c * ξ 1 + d * ξ 2)) ∧ v + k - (a + k + (b * ξ 0 + c * ξ 1 + d * ξ 2)) ≤ e -/ constructor <;> linarith
lemma amul (s : |a| ≤ b) (t : |c| ≤ d) : |a*c| ≤ b*d := by rw [abs_mul]; exact mul_le_mul s t (abs_nonneg _) ((abs_nonneg _).trans s)
lemma tsc (k : ℝ) (s : TM ξ v a b c d e) : TM ξ (k*v) (k*a) (k*b) (k*c) (k*d) (|k| *e) := by
  have := abs_le.1 (amul (le_refl |k|) s); rw [TM, abs_le]; /-> this : -(|k| * e) ≤ k * (v - (a + (b * ξ 0 + c * ξ 1 + d * ξ 2))) ∧ k * (v - (a + (b * ξ 0 + c * ξ 1 + d * ξ 2))) ≤ |k| * e  ⊢ -(|k| * e) ≤ k * v - (k * a + (k * b * ξ 0 + k * c * ξ 1 + k * d * ξ 2)) ∧ k * v - (k * a + (k * b * ξ 0 + k * c * ξ 1 + k * d * ξ 2)) ≤ |k| * e -/ constructor <;> linarith
lemma trad (H : ∀ i, |ξ i| ≤ 1) (s : TM ξ v a b c d e) : |v-a| ≤ rad b c d+e := by
  have := radb H b c d; simp only [TM, abs_le] at *; /-> H : ∀ (i : Fin 3), -1 ≤ ξ i ∧ ξ i ≤ 1;  s : -e ≤ v - (a + (b * ξ 0 + c * ξ 1 + d * ξ 2)) ∧ v - (a + (b * ξ 0 + c * ξ 1 + d * ξ 2)) ≤ e;  this : -rad b c d ≤ b * ξ 0 + c * ξ 1 + d * ξ 2 ∧ b * ξ 0 + c * ξ 1 + d * ξ 2 ≤ rad b c d  ⊢ -(rad b c d + e) ≤ v - a ∧ v - a ≤ rad b c d + e -/ constructor <;> linarith
lemma tmul (H : ∀ i, |ξ i| ≤ 1) (s : TM ξ v a b c d e) (t : TM ξ v' a' b' c' d' e') : TM ξ (v*v') (a*a') (a*b'+a'*b) (a*c'+a'*c) (a*d'+a'*d) (me a (rad b c d) e a' (rad b' c' d') e') := by
  have x := abs_le.1 (amul (trad H s) (trad H t)); have y := abs_le.1 (amul (le_refl |a|) t); have z := abs_le.1 (amul (le_refl |a'|) s)
  --> x : -((rad b c d + e) * (rad b' c' d' + e')) ≤ (v - a) * (v' - a') ∧ (v - a) * (v' - a') ≤ (rad b c d + e) * (rad b' c' d' + e')
  --> y : -(|a| * e') ≤ a * (v' - (a' + (b' * ξ 0 + c' * ξ 1 + d' * ξ 2))) ∧ a * (v' - (a' + (b' * ξ 0 + c' * ξ 1 + d' * ξ 2))) ≤ |a| * e'
  --> z : -(|a'| * e) ≤ a' * (v - (a + (b * ξ 0 + c * ξ 1 + d * ξ 2))) ∧ a' * (v - (a + (b * ξ 0 + c * ξ 1 + d * ξ 2))) ≤ |a'| * e
  rw [TM, me, abs_le]; /-> ⊢ -((rad b c d + e) * (rad b' c' d' + e') + |a| * e' + |a'| * e) ≤ v * v' - (a * a' + ((a * b' + a' * b) * ξ 0 + (a * c' + a' * c) * ξ 1 + (a * d' + a' * d) * ξ 2)) ∧ v * v' - (a * a' + ((a * b' + a' * b) * ξ 0 + (a * c' + a' * c) * ξ 1 + (a * d' + a' * d) * ξ 2)) ≤ (rad b c d + e) * (rad b' c' d' + e') + |a| * e' + |a'| * e -/ constructor <;> linarith
lemma tfin (H : ∀ i, |ξ i| ≤ 1) (s : TM ξ v a b c d e) (x y z h : ℝ) : a-e-rad (b-x*h) (c-y*h) (d-z*h)+h*(x*ξ 0+y*ξ 1+z*ξ 2) ≤ v := by
  linarith [(abs_le.1 s).1, (abs_le.1 (radb H (b-x*h) (c-y*h) (d-z*h))).1]
lemma phb {r} (h : |v-a| ≤ r) : |ph v-(fv a r+fe a r+fs a r*(v-a))| ≤ fe a r := by
  obtain ⟨h1, h2⟩ := abs_le.1 h
  --> h1 : -r ≤ v - a;  h2 : v - a ≤ r
  unfold fv fe fs; push_cast; split_ifs with k
  --> k : 1e-8 < a - r
  --> ⊢ |ph v - (1 / √a + r ^ 2 * (1 + 2 * √a / √(a - r)) / (2 * √a ^ 3 * (√(a - r) + √a) ^ 2) / 2 + -1 / (2 * √a ^ 3) * (v - a))| ≤ r ^ 2 * (1 + 2 * √a / √(a - r)) / (2 * √a ^ 3 * (√(a - r) + √a) ^ 2) / 2
  · have a0 : 0 < a := by linarith
    have v0 : 0 < v := by linarith
    have l0 : 0 < √(a-r) := Real.sqrt_pos.2 (by linarith)
    have lv : √(a-r) ≤ √v := Real.sqrt_le_sqrt (by linarith)
    have e (s u : ℝ) (_ : 0 < s) (_ : 0 < u) : u⁻¹ = 1/s+ -1/(2*s^3)*(u^2-s^2)+(u^2-s^2)^2*(1+2*s/u)/(2*s^3*(u+s)^2) := by field_simp; /-> ⊢ s ^ 3 * 2 * (u + s) ^ 2 = u * (s ^ 2 * 2 + -(u ^ 2 - s ^ 2)) * (u + s) ^ 2 + (u ^ 2 - s ^ 2) ^ 2 * (u + s * 2) -/ ring
    have e := e √a √v (by positivity) (by positivity); rw [Real.sq_sqrt a0.le, Real.sq_sqrt v0.le] at e
    --> e : (√v)⁻¹ = 1 / √a + -1 / (2 * √a ^ 3) * (v - a) + (v - a) ^ 2 * (1 + 2 * √a / √v) / (2 * √a ^ 3 * (√v + √a) ^ 2)
    have q := sq_le_sq' h1 h2
    --> q : (v - a) ^ 2 ≤ r ^ 2
    have x : 0 ≤ (v-a)^2*(1+2*√a/√v)/(2*√a^3*(√v+√a)^2) := by positivity
    have y : (v-a)^2*(1+2*√a/√v)/(2*√a^3*(√v+√a)^2) ≤ r^2*(1+2*√a/√(a-r))/(2*√a^3*(√(a-r)+√a)^2) := by
      generalize √(a-r) = l at *; generalize (v-a)^2 = z at *; /-> l : ℝ;  l0 : 0 < l;  lv : l ≤ √v;  z : ℝ;  e : (√v)⁻¹ = 1 / √a + -1 / (2 * √a ^ 3) * (v - a) + z * (1 + 2 * √a / √v) / (2 * √a ^ 3 * (√v + √a) ^ 2);  q : z ≤ r ^ 2;  x : 0 ≤ z * (1 + 2 * √a / √v) / (2 * √a ^ 3 * (√v + √a) ^ 2)  ⊢ z * (1 + 2 * √a / √v) / (2 * √a ^ 3 * (√v + √a) ^ 2) ≤ r ^ 2 * (1 + 2 * √a / l) / (2 * √a ^ 3 * (l + √a) ^ 2) -/ gcongr
    rw [phe (by linarith), abs_le]; /-> ⊢ -(… / 2) ≤ (√v)⁻¹ - (1 / √a + … + -1 / (2 * √a ^ 3) * (v - a)) ∧ (√v)⁻¹ - (1 / √a + r ^ 2 * (1 + 2 * √a / √(a - r)) / (2 * √a ^ 3 * (√(a - r) + √a) ^ 2) / 2 + -1 / (2 * √a ^ 3) * (v - a)) ≤ r ^ 2 * (1 + 2 * √a / √(a - r)) / (2 * √a ^ 3 * (√(a - r) + √a) ^ 2) / 2 -/ constructor <;> linarith
  --> k : ¬1e-8 < a - r  ⊢ |ph v - (0 + 12500 + 0 * (v - a))| ≤ 12500
  · have x : 0 ≤ ph v := by unfold ph; /-> ⊢ 0 ≤ (max (√v) 4e-5)⁻¹ -/ positivity
    have y : ph v ≤ (0.00004)⁻¹ := inv_anti₀ (by norm_num) (le_max_right _ _)
    norm_num at y; rw [abs_le]; /-> y : ph v ≤ 25000  ⊢ -12500 ≤ ph v - (0 + 12500 + 0 * (v - a)) ∧ ph v - (0 + 12500 + 0 * (v - a)) ≤ 12500 -/ constructor <;> linarith
lemma tph (H : ∀ i, |ξ i| ≤ 1) (s : TM ξ v a b c d e) : TM ξ (ph v) (fv a (rad b c d+e)+fe a (rad b c d+e)) (fs a (rad b c d+e)*b) (fs a (rad b c d+e)*c) (fs a (rad b c d+e)*d) (fe a (rad b c d+e)+|fs a (rad b c d+e)| *e) := by
  have x := abs_le.1 (phb (trad H s)); have y := abs_le.1 (amul (le_refl |fs a (rad b c d+e)|) s)
  --> x : -fe a (rad b c d + e) ≤ ph v - (fv a (rad b c d + e) + fe a (rad b c d + e) + fs a (rad b c d + e) * (v - a)) ∧ ph v - (fv a (rad b c d + e) + fe a (rad b c d + e) + fs a (rad b c d + e) * (v - a)) ≤ fe a (rad b c d + e)
  --> y : -(|fs a (rad b c d + e)| * e) ≤ fs a (rad b c d + e) * (v - (a + (b * ξ 0 + c * ξ 1 + d * ξ 2))) ∧ fs a (rad b c d + e) * (v - (a + (b * ξ 0 + c * ξ 1 + d * ξ 2))) ≤ |fs a (rad b c d + e)| * e
  rw [TM, abs_le]; /-> ⊢ -… ≤ ph v - (fv a (rad b c d + e) + fe a (rad b c d + e) + (fs a (rad b c d + e) * b * ξ 0 + fs a (rad b c d + e) * c * ξ 1 + fs a (rad b c d + e) * d * ξ 2)) ∧ ph v - (fv a (rad b c d + e) + fe a (rad b c d + e) + (fs a (rad b c d + e) * b * ξ 0 + fs a (rad b c d + e) * c * ξ 1 + fs a (rad b c d + e) * d * ξ 2)) ≤ fe a (rad b c d + e) + |fs a (rad b c d + e)| * e -/ constructor <;> linarith
end
end EA
end
end
section
noncomputable section
namespace EA
open Numerics
def horn (m0 m1 m2 m3 m4 m5 m6 m7 m8 m9 m10 m11 m12 m13 m14 m15 m16 m17 m18 m19 z0 z1 z2 si X Y Z : ℝ) : ℝ := ((((((si)*(X-z0))*((((((si)*(X-z0))*(((((m19)*((si)*(X-z0)))+((m18)*((si)*(Y-z1))))+((m17)*((si)*(Z-z2))))+(m16)))+(((si)*(Y-z1))*((((m15)*((si)*(Y-z1)))+((m14)*((si)*(Z-z2))))+(m13))))+(((si)*(Z-z2))*(((m12)*((si)*(Z-z2)))+(m11))))+(m10)))+(((si)*(Y-z1))*(((((si)*(Y-z1))*((((m9)*((si)*(Y-z1)))+((m8)*((si)*(Z-z2))))+(m7)))+(((si)*(Z-z2))*(((m6)*((si)*(Z-z2)))+(m5))))+(m4))))+(((si)*(Z-z2))*((((si)*(Z-z2))*(((m3)*((si)*(Z-z2)))+(m2)))+(m1))))+(m0))
set_option maxHeartbeats 4000000 in
def flowE (w0 w1 w2 a0 a1 a2 p00 p01 p02 p10 p11 p12 p20 p21 p22 X Y Z : ℝ) : ℝ := ((-(1))*((ph (((((w0)*(ph (ds (p00) (p01) (p02) (a0) X Y Z)))+((w1)*(ph (ds (p10) (p11) (p12) (a1) X Y Z))))+((w2)*(ph (ds (p20) (p21) (p22) (a2) X Y Z))))+(0.000001)))*(ph (((((w0)*(ph (ds (p00) (p01) (p02) (a0) X Y Z)))+((w1)*(ph (ds (p10) (p11) (p12) (a1) X Y Z))))+((w2)*(ph (ds (p20) (p21) (p22) (a2) X Y Z))))+(0.000001)))))
set_option maxRecDepth 100000 in
set_option maxHeartbeats 4000000 in
lemma flowL (w0 w1 w2 a0 a1 a2 p00 p01 p02 p10 p11 p12 p20 p21 p22 m0 m1 m2 m3 m4 m5 m6 m7 m8 m9 m10 m11 m12 m13 m14 m15 m16 m17 m18 m19 z0 z1 z2 si : ℝ) : Low (flow w0 w1 w2 a0 a1 a2 p00 p01 p02 p10 p11 p12 p20 p21 p22 m0 m1 m2 m3 m4 m5 m6 m7 m8 m9 m10 m11 m12 m13 m14 m15 m16 m17 m18 m19 z0 z1 z2 si) (fun X Y Z => flowE w0 w1 w2 a0 a1 a2 p00 p01 p02 p10 p11 p12 p20 p21 p22 X Y Z+horn m0 m1 m2 m3 m4 m5 m6 m7 m8 m9 m10 m11 m12 m13 m14 m15 m16 m17 m18 m19 z0 z1 z2 si X Y Z) := by
  intro x y z h g0 g1 g2 ξ H
  have t0 := tdist H x y z h (p00) (p01) (p02) (a0)
  have t1 := tdist H x y z h (p10) (p11) (p12) (a1)
  have t2 := tdist H x y z h (p20) (p21) (p22) (a2)
  have t3 := tph H t0
  have t4 := tph H t1
  have t5 := tph H t2
  have t6 := tsc (w0) t3
  have t7 := tsc (w1) t4
  have t8 := tsc (w2) t5
  have t9 := tadd t6 t7
  have t10 := tadd t9 t8
  have t11 := tsh (0.000001) t10
  have t12 := tph H t11
  have t13 := tmul H t12 t12
  have t14 := tsc (-(1)) t13
  have t15 := tlin0 ξ x h z0
  have t16 := tsc (si) t15
  have t17 := tlin1 ξ y h z1
  have t18 := tsc (si) t17
  have t19 := tlin2 ξ z h z2
  have t20 := tsc (si) t19
  have t21 := tsc (m19) t16
  have t22 := tsc (m18) t18
  have t23 := tsc (m17) t20
  have t24 := tadd t21 t22
  have t25 := tadd t24 t23
  have t26 := tsh (m16) t25
  have t27 := tmul H t16 t26
  have t28 := tsc (m15) t18
  have t29 := tsc (m14) t20
  have t30 := tadd t28 t29
  have t31 := tsh (m13) t30
  have t32 := tmul H t18 t31
  have t33 := tsc (m12) t20
  have t34 := tsh (m11) t33
  have t35 := tmul H t20 t34
  have t36 := tadd t27 t32
  have t37 := tadd t36 t35
  … (21 more lines like those above)
  have t59 := tadd t14 t58
  have r := tfin H t59 g0 g1 g2 h
  kexact r
set_option maxHeartbeats 4000000 in
def qlowE (w0 w1 w2 a0 a1 a2 p00 p01 p02 p10 p11 p12 p20 p21 p22 mu nu u0 u1 u2 o0 o1 o2 k0 k1 k2 c000 c001 c002 c003 c004 c010 c011 c012 c013 c014 c020 c021 c022 c023 c024 c100 c101 c102 c103 c104 c110 c111 c112 c113 c114 c120 c121 c122 c123 c124 c200 c201 c202 c203 c204 c210 c211 c212 c213 c214 c220 c221 c222 c223 c224 X Y Z : ℝ) : ℝ := ((((((((((((-0.125)*((((((ph (((((w0)*(ph (ds (p00) (p01) (p02) (a0) X Y Z)))+((w1)*(ph (ds (p10) (p11) (p12) (a1) X Y Z))))+((w2)*(ph (ds (p20) (p21) (p22) (a2) X Y Z))))+(0.000001)))*(ph (((((w0)*(ph (ds (p00) (p01) (p02) (a0) X Y Z)))+((w1)*(ph (ds (p10) ( … (6268 more characters)
set_option maxRecDepth 100000 in
set_option maxHeartbeats 4000000 in
lemma qlowL (w0 w1 w2 a0 a1 a2 p00 p01 p02 p10 p11 p12 p20 p21 p22 mu nu u0 u1 u2 o0 o1 o2 k0 k1 k2 c000 c001 c002 c003 c004 c010 c011 c012 c013 c014 c020 c021 c022 c023 c024 c100 c101 c102 c103 c104 c110 c111 c112 c113 c114 c120 c121 c122 c123 c124 c200 c201 c202 c203 c204 c210 c211 c212 c213 c214 c220 c221 c222 c223 c224 m0 m1 m2 m3 m4 m5 m6 m7 m8 m9 m10 m11 m12 m13 m14 m15 m16 m17 m18 m19 z0 z1 z2 si : ℝ) : Low (qlow w0 w1 w2 a0 a1 a2 p00 p01 p02 p10 p11 p12 p20 p21 p22 mu nu u0 u1 u2 o0 o1 o2 k0 k1 k2 c000 c001 c002 c003 c004 c010 c011 c012 c013 c014 c020 c021 c022 c023 c024 c100 c101 c102 c103 c104 c110 c111 c112 c113 c114 c120 c121 c122 c123 c124 c200 c201 c202 c203 c204 c210 c211 c212 c213 c214 c220 c221 c222 c223 c224 m0 m1 m2 m3 m4 m5 m6 m7 m8 m9 m10 m11 m12 m13 m14 m15 m16 m17 m18 m19 z0 z1 z2 si) (fun X Y Z => qlowE w0 w1 w2 a0 a1 a2 p00 p01 p02 p10 p11 p12 p20 p21 p22 mu nu u0 u1 u2 o0 o1 o2 k0 k1 k2 c000 c001 c002 c003 c004 c010 c011 c012 c013 c014 c020 c021 c022 c023 c024 c100 c101 c102 c103 c104 c110 c111 c112 c113 c114 c120 c121 c122 c123 c124 c200 c201 c202 c203 c204 c210 c211 c212 c213 c214 c220 c221 c222 c223 c224 X Y Z+horn m0 m1 m2 m3 m4 m5 m6 m7 m8 m9 m10 m11 m12 m13 m14 m15 m16 m17 m18 m19 z0 z1 z2 si X Y Z) := by
  intro x y z h g0 g1 g2 ξ H
  have t0 := tdist H x y z h (p00) (p01) (p02) (a0)
  have t1 := tdist H x y z h (p10) (p11) (p12) (a1)
  have t2 := tdist H x y z h (p20) (p21) (p22) (a2)
  have t3 := tph H t0
  have t4 := tph H t1
  have t5 := tph H t2
  have t6 := tsc (w0) t3
  have t7 := tsc (w1) t4
  have t8 := tsc (w2) t5
  have t9 := tadd t6 t7
  have t10 := tadd t9 t8
  have t11 := tsh (0.000001) t10
  have t12 := tph H t11
  have t13 := tmul H t12 t12
  have t14 := tmul H t6 t3
  have t15 := tmul H t7 t4
  have t16 := tmul H t8 t5
  have t17 := tmul H t14 t3
  have t18 := tmul H t15 t4
  have t19 := tmul H t16 t5
  have t20 := tlin0 ξ x h p00
  have t21 := tmul H t17 t20
  have t22 := tlin0 ξ x h p10
  have t23 := tmul H t18 t22
  have t24 := tlin0 ξ x h p20
  have t25 := tmul H t19 t24
  have t26 := tadd t21 t23
  have t27 := tadd t26 t25
  have t28 := tmul H t13 t27
  have t29 := tlin1 ξ y h p01
  have t30 := tmul H t17 t29
  have t31 := tlin1 ξ y h p11
  have t32 := tmul H t18 t31
  have t33 := tlin1 ξ y h p21
  have t34 := tmul H t19 t33
  have t35 := tadd t30 t32
  have t36 := tadd t35 t34
  have t37 := tmul H t13 t36
  have t38 := tlin2 ξ z h p02
  have t39 := tmul H t17 t38
  have t40 := tlin2 ξ z h p12
  have t41 := tmul H t18 t40
  have t42 := tlin2 ξ z h p22
  have t43 := tmul H t19 t42
  have t44 := tadd t39 t41
  have t45 := tadd t44 t43
  have t46 := tmul H t13 t45
  have t47 := tmul H t28 t28
  have t48 := tmul H t37 t37
  have t49 := tmul H t46 t46
  have t50 := tadd t47 t48
  have t51 := tadd t50 t49
  have t52 := tsc (-0.125) t51
  have t53 := tsc (u0) t14
  have t54 := tsc (u1) t15
  have t55 := tsc (u2) t16
  have t56 := tadd t53 t54
  have t57 := tadd t56 t55
  have t58 := tmul H t13 t57
  have t59 := tsc (-0.5) t58
  have t60 := tmul H t0 t3
  have t61 := tsh (-o0) t60
  have t62 := tquad H x y z h (c000) (c001) (c002) (c003) (c004)
  have t63 := tquad H x y z h (c010) (c011) (c012) (c013) (c014)
  have t64 := tquad H x y z h (c020) (c021) (c022) (c023) (c024)
  have t65 := tmul H t61 t64
  have t66 := tadd t63 t65
  have t67 := tmul H t61 t66
  have t68 := tadd t62 t67
  have t69 := tsh (k0-nu) t68
  have t70 := tmul H t6 t69
  have t71 := tmul H t1 t4
  have t72 := tsh (-o1) t71
  have t73 := tquad H x y z h (c100) (c101) (c102) (c103) (c104)
  have t74 := tquad H x y z h (c110) (c111) (c112) (c113) (c114)
  have t75 := tquad H x y z h (c120) (c121) (c122) (c123) (c124)
  have t76 := tmul H t72 t75
  have t77 := tadd t74 t76
  have t78 := tmul H t72 t77
  have t79 := tadd t73 t78
  have t80 := tsh (k1-nu) t79
  have t81 := tmul H t7 t80
  have t82 := tmul H t2 t5
  have t83 := tsh (-o2) t82
  have t84 := tquad H x y z h (c200) (c201) (c202) (c203) (c204)
  have t85 := tquad H x y z h (c210) (c211) (c212) (c213) (c214)
  have t86 := tquad H x y z h (c220) (c221) (c222) (c223) (c224)
  have t87 := tmul H t83 t86
  have t88 := tadd t85 t87
  have t89 := tmul H t83 t88
  have t90 := tadd t84 t89
  have t91 := tsh (k2-nu) t90
  have t92 := tmul H t8 t91
  have t93 := tdist H x y z h ((3.078)) ((1.452)) ((0)) ((0))
  have t94 := tph H t93
  have t95 := tsc (-(3)) t94
  have t96 := tdist H x y z h ((0.45)) ((-0.647)) ((0)) ((0))
  have t97 := tph H t96
  have t98 := tsc (-(7)) t97
  have t99 := tdist H x y z h ((-2.193)) ((0.302)) ((0)) ((0))
  have t100 := tph H t99
  have t101 := tsc (-(4)) t100
  have t102 := tdist H x y z h ((0.812)) ((-2.544)) ((0)) ((0))
  have t103 := tph H t102
  have t104 := tsc (-(1)) t103
  have t105 := tdist H x y z h ((-4.422)) ((1.505)) ((0)) ((0))
  have t106 := tph H t105
  have t107 := tsc (-(1)) t106
  have t108 := tadd t52 t59
  have t109 := tadd t108 t70
  have t110 := tadd t109 t81
  have t111 := tadd t110 t92
  have t112 := tadd t111 t95
  have t113 := tadd t112 t98
  have t114 := tadd t113 t101
  have t115 := tadd t114 t104
  have t116 := tadd t115 t107
  have t117 := tsh (mu-nu*0.000001) t116
  have t118 := tlin0 ξ x h z0
  have t119 := tsc (si) t118
  have t120 := tlin1 ξ y h z1
  have t121 := tsc (si) t120
  have t122 := tlin2 ξ z h z2
  have t123 := tsc (si) t122
  have t124 := tsc (m19) t119
  have t125 := tsc (m18) t121
  have t126 := tsc (m17) t123
  have t127 := tadd t124 t125
  have t128 := tadd t127 t126
  have t129 := tsh (m16) t128
  have t130 := tmul H t119 t129
  have t131 := tsc (m15) t121
  have t132 := tsc (m14) t123
  have t133 := tadd t131 t132
  have t134 := tsh (m13) t133
  have t135 := tmul H t121 t134
  have t136 := tsc (m12) t123
  have t137 := tsh (m11) t136
  have t138 := tmul H t123 t137
  have t139 := tadd t130 t135
  have t140 := tadd t139 t138
  … (21 more lines like those above)
  have t162 := tadd t117 t161
  have r := tfin H t162 g0 g1 g2 h
  kexact r
end EA
end
end
section
open MeasureTheory Finset Numerics
noncomputable section
namespace EA
section
variable {ι : Type} [Fintype ι] {P Q : ι → ι → ℝ}
def PD (P : ι → ι → ℝ) := ∀ w : ι → ℝ, 0 ≤ ∑ i, ∑ j, w i*w j*P i j
def MU (Q : ι → ι → ℝ) := ∀ P, PD P → PD fun i j => Q i j*P i j
lemma MU.cg (h : MU P) (e : ∀ i j, P i j = Q i j) : MU Q := by rwa [← funext₂ e]
lemma mu1 (f : ι → ℝ) : MU fun i j => f i*f j := fun P h w =>
  (h fun i => w i*f i).trans_eq (sum_congr rfl fun i _ => sum_congr rfl fun j _ => by ring)
lemma muc {c : ℝ} (h : 0 ≤ c) : MU fun _ _ : ι => c := (mu1 fun _ => √c).cg fun _ _ => Real.mul_self_sqrt h
lemma MU.mul (h : MU P) (k : MU Q) : MU fun i j => P i j*Q i j := fun R r => by simpa only [mul_assoc] using h _ (k _ r)
lemma MU.add (h : MU P) (k : MU Q) : MU fun i j => P i j+Q i j := fun R r w => by
  --> ⊢ 0 ≤ ∑ i, ∑ j, w i * w j * (fun i j => (fun i j => P i j + Q i j) i j * R i j) i j
  simpa only [add_mul, mul_add, sum_add_distrib] using add_nonneg (h R r w) (k R r w)
lemma MU.pow (h : MU P) (n : ℕ) : MU fun i j => P i j^n := by
  induction n with
  --> ⊢ MU fun i j => P i j ^ 0
  | zero => simpa using muc (ι := ι) zero_le_one
  --> k : MU fun i j => P i j ^ n  ⊢ MU fun i j => P i j ^ (n + 1)
  | succ n k => exact k.mul h
lemma mus {P : ℕ → ι → ι → ℝ} (n) (h : ∀ k < n, MU (P k)) : MU fun i j => ∑ k ∈ range n, P k i j := by
  induction n with
  --> h : ∀ k < 0, MU (P k)  ⊢ MU fun i j => ∑ k ∈ range 0, P k i j
  | zero => simpa using muc (ι := ι) le_rfl
  --> k : (∀ k < n, MU (P k)) → MU fun i j => ∑ k ∈ range n, P k i j;  h : ∀ k < n + 1, MU (P k)
  --> ⊢ MU fun i j => ∑ k ∈ range (n + 1), P k i j
  | succ n k => simpa only [sum_range_succ] using (k fun a b => h a (by omega)).add (h n (by omega))
lemma cau (r : ι → ℝ) (h : ∀ i, 0 < r i) : MU fun i j => (r i+r j)⁻¹ := by
  intro P p w
  --> P : ι → ι → ℝ;  p : PD P;  w : ι → ℝ
  --> ⊢ 0 ≤ ∑ i, ∑ j, w i * w j * (fun i j => (fun i j => (r i + r j)⁻¹) i j * P i j) i j
  have n (i j) : -(r i+r j) < 0 := by linarith [h i, h j]
  have I (i j) := (integrableOn_exp_mul_Ioi (n i j) 0).const_mul (w i*w j*P i j)
  --> I : ∀ (i j : ι), Integrable (fun x => w i * w j * P i j * Real.exp (-(r i + r j) * x)) (volume.restrict (Set.Ioi 0))
  have : 0 ≤ ∫ t in Set.Ioi (0:ℝ), ∑ i, ∑ j, w i*w j*P i j*Real.exp (-(r i+r j)*t) := integral_nonneg fun t =>
    (p fun i => w i*Real.exp (-r i*t)).trans_eq (sum_congr rfl fun i _ => sum_congr rfl fun j _ => by rw [neg_add, add_mul, Real.exp_add]; /-> t : ℝ;  i : ι;  x✝¹ : i ∈ univ;  j : ι;  x✝ : j ∈ univ  ⊢ w i * Real.exp (-r i * t) * (w j * Real.exp (-r j * t)) * P i j = w i * w j * P i j * (Real.exp (-r i * t) * Real.exp (-r j * t)) -/ ring)
  rw [integral_finset_sum _ fun i _ => integrable_finset_sum _ fun j _ => I i j] at this
  --> this : 0 ≤ ∑ i, ∫ (a : ℝ) in Set.Ioi 0, ∑ i_1, w i * w i_1 * P i i_1 * Real.exp (-(r i + r i_1) * a)
  refine this.trans_eq (sum_congr rfl fun i _ => ?_)
  --> i : ι;  x✝ : i ∈ univ
  --> ⊢ ∫ (a : ℝ) in Set.Ioi 0, ∑ i_1, w i * w i_1 * P i i_1 * Real.exp (-(r i + r i_1) * a) = …
  rw [integral_finset_sum _ fun j _ => I i j]; refine sum_congr rfl fun j _ => ?_
  --> j : ι;  x✝ : j ∈ univ  ⊢ ∫ (a : ℝ) in Set.Ioi 0, w i * w j * P i j * Real.exp (-(r i + r j) * a) = …
  rw [integral_const_mul, integral_exp_mul_Ioi (n i j), neg_div_neg_eq]; simp; /-> ⊢ w i * w j * P i j * (r i + r j)⁻¹ = w i * w j * ((r i + r j)⁻¹ * P i j) -/ ring
end
def d2 (x y : Space) := (x 0-y 0)^2+(x 1-y 1)^2+(x 2-y 2)^2
lemma d2e (x y) : d2 x y = ‖x-y‖^2 := by simp [EuclideanSpace.norm_sq_eq, Fin.sum_univ_three, d2]
def dk (k : ℕ) (x : Space) := ds (cp k 0) (cp k 1) (cp k 2) (ca k) (x 0) (x 1) (x 2)
def rr (k x) := √(dk k x)
def WW (x) := (∑ k ∈ range 3, cw k*(rr k x)⁻¹)+0.000001
def gg (x) := (√(WW x))⁻¹
def qk (k x y) := 1-d2 x y/(rr k x+rr k y)^2
def Ke (x y) := ∑ k ∈ range 3, cw k*(tt k (qk k x y)/(rr k x*rr k y))
def YY (j : ℕ) : Space := WithLp.toLp 2 fun i => yp j i
def Ph (x) := ∑ j ∈ range (dim 0), yw j*Ke x (YY j)
def AA (i : Fin 3) (x : Space) := ∑ k ∈ range 3, cw k*(rr k x)⁻¹*(rr k x)⁻¹*(rr k x)⁻¹*(x i-cp k i)
def Kd (x) := ∑ k ∈ range 3, t1 k*(cw k*(rr k x)⁻¹*(rr k x)⁻¹)
def UU (x) := gg x^2*(Ph x-1/2*gg x^2*Kd x)
def Vc (x : Space) := (nuclei.map fun n => n.1*ph (d2 x n.2)).sum
def QQ (x) := par 0-1/8*(∑ i, (gg x^2*AA i x)^2)+Ph x-1/2*gg x^2*Kd x-par 1*WW x-Vc x
lemma s33 (f : ℕ → ℝ) : ∑ i ∈ range 3, f i = f 0+f 1+f 2 := by simp [sum_range_succ]
lemma s3 (f : ℕ → ℝ) : ∑ i ∈ range 3, f i = f 0+f 1+f 2 := by simp [sum_range_succ]
lemma s8 (f : ℕ → ℝ) : ∑ i ∈ range 8, f i = f 0+f 1+f 2+f 3+f 4+f 5+f 6+f 7 := by simp [sum_range_succ]
lemma yre (k j) : yr k j = rr k (YY j) := by rw [yr, s3]; /-> ⊢ √((yp j 0 - cp k 0) ^ 2 + (yp j 1 - cp k 1) ^ 2 + (yp j 2 - cp k 2) ^ 2 + ca k) = rr k (YY j) -/ rfl
lemma co0 : co 0 = 1 := by rw [co]; /-> ⊢ (if 0 = 0 then 1 else co (0 - 1) * (2 * ↑0 - 1) / (2 * ↑0)) = 1 -/ simp
lemma cos' (m) : co (m+1) = co m*(2*m+1)/(2*m+2) := by rw [co]; simp; /-> ⊢ co m * (2 * (↑m + 1) - 1) / (2 * (↑m + 1)) = co m * (2 * ↑m + 1) / (2 * ↑m + 2) -/ ring
lemma cop (m) : 0 ≤ co m := by
  induction m with
  --> ⊢ 0 ≤ co 0
  | zero => simp [co0]
  --> n : ℕ;  h : 0 ≤ co n  ⊢ 0 ≤ co (n + 1)
  | succ n h => rw [cos']; /-> ⊢ 0 ≤ co n * (2 * ↑n + 1) / (2 * ↑n + 2) -/ positivity
lemma ttp (k) {q} (h : 0 ≤ q) : 0 ≤ tt k q := sum_nonneg fun m _ => mul_nonneg (cop m) (by positivity)
lemma tdp (k) {q} (h : 0 ≤ q) : 0 ≤ td k q := sum_nonneg fun m _ => mul_nonneg (cop m) (by positivity)
lemma tang (k) {p q} (h : 0 ≤ p) (h' : 0 ≤ q) : tt k p+td k p*(q-p) ≤ tt k q := by
  unfold tt td; rw [sum_mul, ← sum_add_distrib]; refine sum_le_sum fun m _ => ?_
  --> m : ℕ;  x✝ : m ∈ range (cm k)  ⊢ co m * p ^ m + co m * (↑m * p ^ (m - 1)) * (q - p) ≤ co m * q ^ m
  have := mul_le_mul_of_nonneg_left (pow_add_mul_le_add_pow h (b := q-p) (by linarith) m) (cop m)
  --> this : co m * (p ^ m + ↑m * p ^ (m - 1) * (q - p)) ≤ co m * (p + (q - p)) ^ m
  rw [add_sub_cancel] at this; /-> this : co m * (p ^ m + ↑m * p ^ (m - 1) * (q - p)) ≤ co m * q ^ m -/ linarith
variable (H : Facts)
include H
section
variable {k : ℕ} (hk : k < 3)
include hk
lemma dkb (x) : 0.0001 ≤ dk k x := (H.1 k hk).2.2.1.trans (le_add_of_nonneg_left (by positivity))
lemma dkp (x) : 0 < dk k x := by linarith [dkb H hk x]
lemma rp (x) : 0 < rr k x := Real.sqrt_pos.2 (dkp H hk x)
lemma rsq (x) : rr k x^2 = dk k x := Real.sq_sqrt (dkp H hk x).le
lemma rco (x : Space) (i : Fin 3) : |x i-cp k i| ≤ rr k x := by
  apply Real.abs_le_sqrt; have := (H.1 k hk).2.2.1
  --> this : 1e-4 ≤ ca k  ⊢ (x.ofLp i - cp k ↑i) ^ 2 ≤ dk k x
  fin_cases i <;> simp [dk, ds] <;> linarith [sq_nonneg (x 0-cp k 0), sq_nonneg (x 1-cp k 1), sq_nonneg (x 2-cp k 2)]
lemma qkp (x y) : 0 ≤ qk k x y := by
  let c : Space := WithLp.toLp 2 fun i => cp k i
  have b (x) : ‖x-c‖ ≤ rr k x := Real.le_sqrt_of_sq_le (by rw [← d2e]; /-> ⊢ d2 x c ≤ dk k x -/ exact le_add_of_nonneg_right (by linarith [(H.1 k hk).2.2.1]))
  rw [qk, sub_nonneg, d2e]; apply div_le_one_of_le₀ _ (sq_nonneg _); gcongr
  --> ⊢ ‖x - y‖ ≤ rr k x + rr k y
  linarith [b x, b y, norm_sub_le_norm_sub_add_norm_sub x c y, norm_sub_rev c y]
lemma ttb (x y) : tt k (qk k x y)*‖x-y‖ ≤ rr k x+rr k y := by
  have b (q) (h : 0 ≤ q) (h1 : 0 ≤ 1-q) : tt k q^2*(1-q) ≤ 1 := by
    have : tt k q ≤ ∑ m ∈ range 8, co m*q^m := sum_le_sum_of_subset_of_nonneg (range_mono (H.1 k hk).2.2.2.1) fun m _ _ => mul_nonneg (cop m) (by positivity)
    refine (mul_le_mul_of_nonneg_right (pow_le_pow_left₀ (ttp k h) this 2) h1).trans ?_
    --> ⊢ (∑ m ∈ range 8, co m * q ^ m) ^ 2 * (1 - q) ≤ 1
    rw [← sub_nonneg]; simp only [s8, cos', co0]; push_cast; ring_nf; /-> ⊢ 0 ≤ q ^ 8 * (6435 / 16384) + q ^ 9 * (715 / 4096) + q ^ 10 * (3861 / 32768) + q ^ 11 * (2925 / 32768) + q ^ 12 * (75075 / 1048576) + q ^ 13 * (31185 / 524288) + q ^ 14 * (212355 / 4194304) + q ^ 15 * (184041 / 4194304) -/ positivity
  have := rp H hk x; have := rp H hk y
  --> this✝ : 0 < rr k x;  this : 0 < rr k y
  have e : 1-qk k x y = ‖x-y‖^2/(rr k x+rr k y)^2 := by simp [qk, d2e]
  have b := b _ (qkp H hk x y) (by rw [e]; /-> ⊢ 0 ≤ ‖x - y‖ ^ 2 / (rr k x + rr k y) ^ 2 -/ positivity)
  --> b : tt k (qk k x y) ^ 2 * (1 - qk k x y) ≤ 1
  rw [e, ← mul_div_assoc, div_le_one (by positivity), ← mul_pow] at b
  --> b : (tt k (qk k x y) * ‖x - y‖) ^ 2 ≤ (rr k x + rr k y) ^ 2
  exact le_of_sq_le_sq b (by positivity)
lemma rsm : Sm (rr k) := ContDiff.sqrt (by unfold dk ds; fun_prop) fun x => (dkp H hk x).ne'
end
lemma kpd {ι : Type} [Fintype ι] (x : ι → Space) : PD fun i j => Ke (x i) (x j) := by
  have : MU fun i j => Ke (x i) (x j) := by
    refine mus 3 fun k hk => (muc (H.1 k hk).1.le).mul ?_
    --> k : ℕ;  hk : k < 3  ⊢ MU fun i j => tt k (qk k (x i) (x j)) / (rr k (x i) * rr k (x j))
    have q : MU fun i j => qk k (x i) (x j) := by
      refine (((muc zero_le_two).mul (((((mu1 fun i => rr k (x i)).add (muc (c := ca k) (by linarith [(H.1 k hk).2.2.1]))).add (mu1 fun i => x i 0-cp k 0)).add (mu1 fun i => x i 1-cp k 1)).add (mu1 fun i => x i 2-cp k 2))).mul ((cau _ fun i => rp H hk (x i)).pow 2)).cg fun i j => ?_
      --> i j : ι
      --> ⊢ 2 * (rr k (x i) * rr k (x j) + ca k + ((x i).ofLp 0 - cp k 0) * ((x j).ofLp 0 - cp k 0) + ((x i).ofLp 1 - cp k 1) * ((x j).ofLp 1 - cp k 1) + ((x i).ofLp 2 - cp k 2) * ((x j).ofLp 2 - cp k 2)) * (rr k (x i) + rr k (x j))⁻¹ ^ 2 = qk k (x i) (x j)
      have := rp H hk (x i); have := rp H hk (x j); have a := rsq H hk (x i); have b := rsq H hk (x j)
      --> this✝ : 0 < rr k (x i);  this : 0 < rr k (x j);  a : rr k (x i) ^ 2 = dk k (x i)
      --> b : rr k (x j) ^ 2 = dk k (x j)
      unfold dk ds at a b; unfold qk d2; field_simp; /-> a : rr k (x i) ^ 2 = ((x i).ofLp 0 - cp k 0) ^ 2 + ((x i).ofLp 1 - cp k 1) ^ 2 + ((x i).ofLp 2 - cp k 2) ^ 2 + ca k;  b : rr k (x j) ^ 2 = ((x j).ofLp 0 - cp k 0) ^ 2 + ((x j).ofLp 1 - cp k 1) ^ 2 + ((x j).ofLp 2 - cp k 2) ^ 2 + ca k  ⊢ … = (rr k (x i) + rr k (x j)) ^ 2 - (((x i).ofLp 0 - (x j).ofLp 0) ^ 2 + ((x i).ofLp 1 - (x j).ofLp 1) ^ 2 + ((x i).ofLp 2 - (x j).ofLp 2) ^ 2) -/ linarith
    exact ((mus (cm k) fun m _ => (muc (cop m)).mul (q.pow m)).mul (mu1 fun i => (rr k (x i))⁻¹)).cg fun i j => by unfold tt; /-> i j : ι  ⊢ (∑ k_1 ∈ range (cm k), co k_1 * qk k (x i) (x j) ^ k_1) * ((rr k (x i))⁻¹ * (rr k (x j))⁻¹) = (∑ m ∈ range (cm k), co m * qk k (x i) (x j) ^ m) / (rr k (x i) * rr k (x j)) -/ ring
  simpa using this (fun _ _ => 1) fun w => by simpa [← sum_mul_sum] using mul_self_nonneg (∑ i, w i)
lemma Wb (x) : 0.000001 ≤ WW x := le_add_of_nonneg_left (sum_nonneg fun k h => mul_nonneg (H.1 k (mem_range.1 h)).1.le (by unfold rr; /-> ⊢ 0 ≤ (√(dk k x))⁻¹ -/ positivity))
lemma Wp (x) : 0 < WW x := by linarith [Wb H x]
lemma gsq (x) : gg x^2 = (WW x)⁻¹ := by rw [gg, inv_pow, Real.sq_sqrt (Wp H x).le]
lemma Kb (x y) : Ke x y*‖x-y‖ ≤ WW x+WW y := by
  have : Ke x y*‖x-y‖ ≤ ∑ k ∈ range 3, (cw k*(rr k x)⁻¹+cw k*(rr k y)⁻¹) := by
    rw [Ke, sum_mul]; refine sum_le_sum fun k h => ?_
    --> k : ℕ;  h : k ∈ range 3
    --> ⊢ cw k * (tt k (qk k x y) / (rr k x * rr k y)) * ‖x - y‖ ≤ cw k * (rr k x)⁻¹ + cw k * (rr k y)⁻¹
    rw [mem_range] at h; have := rp H h x; have := rp H h y; have := (H.1 k h).1; have := ttb H h x y
    --> h : k < 3;  this✝² : 0 < rr k x;  this✝¹ : 0 < rr k y;  this✝ : 0 < cw k
    --> this : tt k (qk k x y) * ‖x - y‖ ≤ rr k x + rr k y
    field_simp; /-> ⊢ tt k (qk k x y) * ‖x - y‖ ≤ rr k y + rr k x -/ linarith
  rw [sum_add_distrib] at this; unfold WW; /-> this : Ke x y * ‖x - y‖ ≤ ∑ x_1 ∈ range 3, cw x_1 * (rr x_1 x)⁻¹ + ∑ x ∈ range 3, cw x * (rr x y)⁻¹  ⊢ Ke x y * ‖x - y‖ ≤ ∑ k ∈ range 3, cw k * (rr k x)⁻¹ + 1e-6 + (∑ k ∈ range 3, cw k * (rr k y)⁻¹ + 1e-6) -/ linarith
lemma pairb (x : Cf 17) (h : ∀ i j, i ≠ j → x i ≠ x j) : ∑ i, UU (x i) ≤ c00+∑ i, gg (x i)^2*∑ j, ‖x i-x j‖⁻¹ := by
  have a := kpd H (Sum.elim x fun j : Fin (dim 0) => YY j) (Sum.elim (fun i => gg (x i)^2) fun j => -yw j)
  --> a : 0 ≤ ∑ i, ∑ j, Sum.elim (fun i => gg (x i) ^ 2) (fun j => -yw ↑j) i * Sum.elim (fun i => gg (x i) ^ 2) (fun j => -yw ↑j) j * (fun i j => Ke (Sum.elim x (fun j => YY ↑j) i) (Sum.elim x (fun j => YY ↑j) j)) i j
  have sy (x y) : Ke x y = Ke y x := by simp only [Ke, qk, d2e, norm_sub_rev x y, add_comm, mul_comm]
  have b (i j) : gg (x i)^2*gg (x j)^2*Ke (x i) (x j) ≤ gg (x i)^2*‖x i-x j‖⁻¹+gg (x j)^2*‖x j-x i‖⁻¹+if i = j then gg (x i)^4*Kd (x i) else 0 := by
    split_ifs with e
    --> e : i = j  ⊢ … ≤ … + gg (x i) ^ 4 * Kd (x i)
    · have : Ke (x j) (x j) = Kd (x j) := sum_congr rfl fun k _ => by simp [qk, d2, t1]; /-> k : ℕ;  x✝ : k ∈ range 3  ⊢ cw k * (tt k 1 / (rr k (x j) * rr k (x j))) = tt k 1 * (cw k * (rr k (x j))⁻¹ * (rr k (x j))⁻¹) -/ ring
      simp [e, this]; /-> ⊢ gg (x j) ^ 2 * gg (x j) ^ 2 * Kd (x j) ≤ gg (x j) ^ 4 * Kd (x j) -/ linarith
    --> e : ¬i = j
    --> ⊢ gg (x i) ^ 2 * gg (x j) ^ 2 * Ke (x i) (x j) ≤ gg (x i) ^ 2 * ‖x i - x j‖⁻¹ + gg (x j) ^ 2 * ‖x j - x i‖⁻¹ + 0
    · have := norm_sub_pos_iff.2 (h i j e); have := Wp H (x i); have := Wp H (x j); have := Kb H (x i) (x j)
      --> this✝² : 0 < ‖x i - x j‖;  this✝¹ : 0 < WW (x i);  this✝ : 0 < WW (x j)
      --> this : Ke (x i) (x j) * ‖x i - x j‖ ≤ WW (x i) + WW (x j)
      rw [gsq H, gsq H, norm_sub_rev (x j)]; field_simp; /-> ⊢ Ke (x i) (x j) * ‖x i - x j‖ ≤ WW (x j) + WW (x i) + WW (x i) * WW (x j) * ‖x i - x j‖ * 0 -/ linarith
  have b := sum_le_sum fun i (_ : i ∈ univ) => sum_le_sum fun j (_ : j ∈ univ) => b i j
  --> b : ∑ i, ∑ i_1, gg (x i) ^ 2 * gg (x i_1) ^ 2 * Ke (x i) (x i_1) ≤ ∑ i, ∑ i_1, (gg (x i) ^ 2 * ‖x i - x i_1‖⁻¹ + gg (x i_1) ^ 2 * ‖x i_1 - x i‖⁻¹ + if i = i_1 then gg (x i) ^ 4 * Kd (x i) else 0)
  simp only [sum_add_distrib, sum_ite_eq, mem_univ, if_true] at b
  --> b : … ≤ ∑ x_1, ∑ x_2, gg (x x_1) ^ 2 * ‖x x_1 - x x_2‖⁻¹ + ∑ x_1, ∑ x_2, gg (x x_2) ^ 2 * ‖x x_2 - x x_1‖⁻¹ + ∑ x_1, gg (x x_1) ^ 4 * Kd (x x_1)
  rw [sum_comm (f := fun i j => gg (x j)^2*‖x j-x i‖⁻¹)] at b; simp only [← mul_sum] at b
  --> b : … ≤ ∑ x_1, gg (x x_1) ^ 2 * ∑ i, ‖x x_1 - x i‖⁻¹ + ∑ x_1, gg (x x_1) ^ 2 * ∑ i, ‖x x_1 - x i‖⁻¹ + ∑ x_1, gg (x x_1) ^ 4 * Kd (x x_1)
  simp only [Fintype.sum_sum_type, Sum.elim_inl, Sum.elim_inr, sum_add_distrib, neg_mul, mul_neg, neg_neg, sum_neg_distrib] at a
  --> a : 0 ≤ ∑ a₁, ∑ a₁_1, gg (x a₁) ^ 2 * gg (x a₁_1) ^ 2 * Ke (x a₁) (x a₁_1) + -∑ x_1, ∑ x_2, yw ↑x_1 * gg (x x_2) ^ 2 * Ke (YY ↑x_1) (x x_2) + -(∑ a₁, ∑ x_1, gg (x a₁) ^ 2 * yw ↑x_1 * Ke (x a₁) (YY ↑x_1) + -∑ x, ∑ x_1, yw ↑x * yw ↑x_1 * Ke (YY ↑x) (YY ↑x_1))
  have c : c00 = (∑ i : Fin (dim 0), ∑ j : Fin (dim 0), yw i*yw j*Ke (YY i) (YY j))/2 := by
    simp only [c00, Ke, s3, yre, sum_range (n := dim 0)]; rfl
  have d : ∑ j : Fin (dim 0), ∑ i, yw j*gg (x i)^2*Ke (YY j) (x i) = ∑ i, ∑ j : Fin (dim 0), gg (x i)^2*yw j*Ke (x i) (YY j) := by
    rw [sum_comm]; /-> ⊢ ∑ y, ∑ x_1, yw ↑x_1 * gg (x y) ^ 2 * Ke (YY ↑x_1) (x y) = ∑ i, ∑ j, gg (x i) ^ 2 * yw ↑j * Ke (x i) (YY ↑j) -/ simp only [sy (YY _), mul_comm (yw _)]
  have e (y) : UU y = (∑ j : Fin (dim 0), gg y^2*yw j*Ke y (YY j))-1/2*(gg y^4*Kd y) := by
    simp only [UU, Ph, sum_range, mul_assoc, ← mul_sum]; /-> ⊢ gg y ^ 2 * (∑ i, yw ↑i * Ke y (YY ↑i) - 1 / 2 * (gg y ^ 2 * Kd y)) = gg y ^ 2 * ∑ i, yw ↑i * Ke y (YY ↑i) - 1 / 2 * (gg y ^ 4 * Kd y) -/ ring
  simp only [e, sum_sub_distrib, ← mul_sum]; /-> ⊢ ∑ x_1, ∑ j, gg (x x_1) ^ 2 * yw ↑j * Ke (x x_1) (YY ↑j) - 1 / 2 * ∑ i, gg (x i) ^ 4 * Kd (x i) ≤ … -/ linarith
lemma Wsm : Sm WW := (ContDiff.sum fun k h => contDiff_const.mul ((rsm H (mem_range.1 h)).inv fun x => (rp H (mem_range.1 h) x).ne')).add contDiff_const
lemma gsm : Sm gg := ((Wsm H).sqrt fun x => (Wp H x).ne').inv fun x => (Real.sqrt_pos.2 (Wp H x)).ne'
lemma conts : Continuous UU ∧ Continuous QQ := by
  have := (gsm H).continuous; have := (Wsm H).continuous
  --> this✝ : Continuous gg;  this : Continuous WW
  have r (k) (h : k ∈ range 3) : Continuous fun x => (rr k x)⁻¹ := (rsm H (mem_range.1 h)).continuous.inv₀ fun x => (rp H (mem_range.1 h) x).ne'
  have : Continuous Kd := continuous_finset_sum _ fun k h => continuous_const.mul ((continuous_const.mul (r k h)).mul (r k h))
  have a (i) : Continuous (AA i) := continuous_finset_sum _ fun k h => (((continuous_const.mul (r k h)).mul (r k h)).mul (r k h)).mul (by fun_prop)
  have : Continuous Ph := continuous_finset_sum _ fun j _ => continuous_const.mul (continuous_finset_sum _ fun k h => by
    --> j : ℕ;  x✝ : j ∈ range (dim 0);  k : ℕ;  h : k ∈ range 3
    --> ⊢ Continuous fun a => cw k * (tt k (qk k a (YY j)) / (rr k a * rr k (YY j)))
    rw [mem_range] at h; have := (rsm H h).continuous; have := rp H h (YY j)
    --> h : k < 3;  this✝ : Continuous (rr k);  this : 0 < rr k (YY j)
    unfold tt qk d2; /-> ⊢ Continuous fun a => cw k * ((∑ m ∈ range (cm k), co m * (1 - ((a.ofLp 0 - (YY j).ofLp 0) ^ 2 + (a.ofLp 1 - (YY j).ofLp 1) ^ 2 + (a.ofLp 2 - (YY j).ofLp 2) ^ 2) / (rr k a + rr k (YY j)) ^ 2) ^ m) / (rr k a * rr k (YY j))) -/ fun_prop (disch := (intro x; have := rp H h x; positivity)))
  have : Continuous ph := Continuous.inv₀ (by fun_prop) fun x => by positivity
  have : Continuous Vc := continuous_list_sum _ fun n _ => by unfold d2; /-> n : ℝ × Space;  x✝ : n ∈ nuclei  ⊢ Continuous fun a => n.1 * ph ((a.ofLp 0 - n.2.ofLp 0) ^ 2 + (a.ofLp 1 - n.2.ofLp 1) ^ 2 + (a.ofLp 2 - n.2.ofLp 2) ^ 2) -/ fun_prop
  unfold UU QQ; /-> ⊢ (Continuous fun x => gg x ^ 2 * (Ph x - 1 / 2 * gg x ^ 2 * Kd x)) ∧ Continuous fun x => par 0 - 1 / 8 * ∑ i, (gg x ^ 2 * AA i x) ^ 2 + Ph x - 1 / 2 * gg x ^ 2 * Kd x - par 1 * WW x - Vc x -/ constructor <;> fun_prop
lemma gder (x) : G3 gg x = gg x^2/4*∑ i, (gg x^2*AA i x)^2 := by
  rw [G3, mul_sum]; refine sum_congr rfl fun i _ => ?_
  --> i : Fin 3;  x✝ : i ∈ univ  ⊢ dd gg (ee i) x ^ 2 = gg x ^ 2 / 4 * (gg x ^ 2 * AA i x) ^ 2
  have isq (f : ℝ → ℝ) (d) (h : HasDerivAt f d 0) (p : 0 < f 0) : HasDerivAt (fun t => (√(f t))⁻¹) (-d/2*(√(f 0))⁻¹^3) 0 :=
    ((h.sqrt p.ne').inv (by positivity)).congr_deriv (by ring)
  have a (k) : HasDerivAt (fun t : ℝ => dk k (x+t • ee i)) (2*(x i-cp k i)) 0 := by
    have b (j : Fin 3) := ((((hasDerivAt_id' (0:ℝ)).mul_const (ee i j)).const_add (x j)).sub_const (cp k j)).fun_pow 2
    --> b : ∀ (j : Fin 3), HasDerivAt (fun i_1 => (x.ofLp j + i_1 * (ee i).ofLp j - cp k ↑j) ^ 2) (↑2 * (x.ofLp j + 0 * (ee i).ofLp j - cp k ↑j) ^ (2 - 1) * (1 * (ee i).ofLp j)) 0
    refine ((((b 0).add (b 1)).add (b 2)).add_const (ca k)).congr_deriv ?_
    --> ⊢ ↑2 * (x.ofLp 0 + 0 * (ee i).ofLp 0 - cp k ↑0) ^ (2 - 1) * (1 * (ee i).ofLp 0) + ↑2 * (x.ofLp 1 + 0 * (ee i).ofLp 1 - cp k ↑1) ^ (2 - 1) * (1 * (ee i).ofLp 1) + ↑2 * (x.ofLp 2 + 0 * (ee i).ofLp 2 - cp k ↑2) ^ (2 - 1) * (1 * (ee i).ofLp 2) = 2 * (x.ofLp i - cp k ↑i)
    fin_cases i <;> simp [ee]
  have b : HasDerivAt (fun t : ℝ => WW (x+t • ee i)) (-AA i x) 0 := by
    refine ((HasDerivAt.fun_sum fun k h => (isq _ _ (a k) (dkp H (mem_range.1 h) _)).const_mul (cw k)).add_const _).congr_deriv ?_
    --> ⊢ ∑ i_1 ∈ range 3, cw i_1 * (-(2 * (x.ofLp i - cp i_1 ↑i)) / 2 * (√(dk i_1 (x + 0 • ee i)))⁻¹ ^ 3) = -AA i x
    rw [AA, ← sum_neg_distrib]; refine sum_congr rfl fun k _ => ?_
    --> k : ℕ;  x✝ : k ∈ range 3
    --> ⊢ cw k * (-(2 * (x.ofLp i - cp k ↑i)) / 2 * (√(dk k (x + 0 • ee i)))⁻¹ ^ 3) = -(cw k * (rr k x)⁻¹ * (rr k x)⁻¹ * (rr k x)⁻¹ * (x.ofLp i - cp k ↑i))
    simp only [zero_smul, add_zero, rr]; /-> ⊢ cw k * (-(2 * (x.ofLp i - cp k ↑i)) / 2 * (√(dk k x))⁻¹ ^ 3) = -(cw k * (√(dk k x))⁻¹ * (√(dk k x))⁻¹ * (√(dk k x))⁻¹ * (x.ofLp i - cp k ↑i)) -/ ring
  have c := HasDerivAt.unique (((gsm H).differentiable (by simp) x).hasFDerivAt.hasLineDerivAt (ee i)) (isq _ _ b (Wp H _))
  --> c : (fderiv ℝ gg x) (ee i) = - -AA i x / 2 * (√(WW (x + 0 • ee i)))⁻¹ ^ 3
  rw [dd, c]; simp only [zero_smul, add_zero, gg]; /-> ⊢ (- -AA i x / 2 * (√(WW x))⁻¹ ^ 3) ^ 2 = (√(WW x))⁻¹ ^ 2 / 4 * ((√(WW x))⁻¹ ^ 2 * AA i x) ^ 2 -/ ring
lemma Ab (x) {t : ℝ} (t0 : 0 < t) (h : ∀ k < 3, t ≤ rr k x) : ∑ i, (gg x^2*AA i x)^2 ≤ 3*t⁻¹^2 := by
  have w := Wp H x
  --> w : 0 < WW x
  have a (i) : |AA i x| ≤ WW x*t⁻¹ := by
    rw [WW, add_mul, sum_mul]; refine le_add_of_le_of_nonneg ((abs_sum_le_sum_abs _ _).trans (sum_le_sum fun k hk => ?_)) (by positivity)
    --> k : ℕ;  hk : k ∈ range 3
    --> ⊢ |cw k * (rr k x)⁻¹ * (rr k x)⁻¹ * (rr k x)⁻¹ * (x.ofLp i - cp k ↑i)| ≤ cw k * (rr k x)⁻¹ * t⁻¹
    rw [mem_range] at hk; have := rp H hk x; have := (H.1 k hk).1
    --> hk : k < 3;  this✝ : 0 < rr k x;  this : 0 < cw k
    rw [abs_mul, abs_of_pos (by positivity)]; grw [rco H hk x i]; field_simp; /-> ⊢ t ≤ rr k x -/ exact h k hk
  have b (i) : (gg x^2*AA i x)^2 ≤ t⁻¹^2 := by
    rw [← sq_abs]; gcongr; rw [gsq H, abs_mul, abs_of_pos (by positivity), inv_mul_le_iff₀ w]; /-> ⊢ |AA i x| ≤ WW x * t⁻¹ -/ exact a i
  rw [Fin.sum_univ_three]; /-> ⊢ (gg x ^ 2 * AA 0 x) ^ 2 + (gg x ^ 2 * AA 1 x) ^ 2 + (gg x ^ 2 * AA 2 x) ^ 2 ≤ 3 * t⁻¹ ^ 2 -/ linarith [b 0, b 1, b 2]
lemma gb1 (x) : gg x^2 ≤ 1000000 := by rw [gsq H]; /-> ⊢ (WW x)⁻¹ ≤ 1000000 -/ exact (inv_anti₀ (by norm_num) (Wb H x)).trans (by norm_num)
lemma gb2 (x) : G3 gg x ≤ 10^10 := by
  rw [gder H]; grw [Ab H x (t := 0.01) (by norm_num) fun k h => Real.le_sqrt_of_sq_le (by linarith [dkb H h x]), gb1 H x]; /-> ⊢ 1000000 / 4 * (3 * 1e-2⁻¹ ^ 2) ≤ 10 ^ 10 -/ norm_num
lemma farQ (x : Space) (i) (h : 64 ≤ |x i|) : 0 ≤ QQ x := by
  have r (k) (hk : k < 3) : 58 ≤ rr k x := by linarith [rco H hk x i, (H.1 k hk).2.2.2.2 i i.2, abs_sub_abs_le_abs_sub (x i) (cp k i)]
  have a := Ab H x (by norm_num) r
  --> a : ∑ i, (gg x ^ 2 * AA i x) ^ 2 ≤ 3 * 58⁻¹ ^ 2
  obtain ⟨m, n0, n1, sw⟩ := H.2.2.1
  --> m : 1.5 ≤ par 0;  n0 : 0 ≤ par 1;  n1 : par 1 ≤ 15;  sw : ∑ k ∈ range 3, cw k ≤ 2
  have w0 := Wp H x
  --> w0 : 0 < WW x
  have w : WW x ≤ 0.04 := by
    have := sum_le_sum fun k hk => mul_le_mul_of_nonneg_left (inv_anti₀ (by norm_num) (r k (mem_range.1 hk))) (H.1 k (mem_range.1 hk)).1.le
    --> this : ∑ i ∈ range 3, cw i * (rr i x)⁻¹ ≤ ∑ i ∈ range 3, cw i * 58⁻¹
    rw [← sum_mul] at this; unfold WW; /-> this : ∑ i ∈ range 3, cw i * (rr i x)⁻¹ ≤ (∑ i ∈ range 3, cw i) * 58⁻¹  ⊢ ∑ k ∈ range 3, cw k * (rr k x)⁻¹ + 1e-6 ≤ 4e-2 -/ linarith
  have p : 0 ≤ Ph x := sum_nonneg fun j hj => mul_nonneg (H.2.1 j (mem_range.1 hj)) (sum_nonneg fun k hk => by
    --> j : ℕ;  hj : j ∈ range (dim 0);  k : ℕ;  hk : k ∈ range 3
    --> ⊢ 0 ≤ cw k * (tt k (qk k x (YY j)) / (rr k x * rr k (YY j)))
    rw [mem_range] at hk; have := (H.1 k hk).1; have := ttp k (qkp H hk x (YY j)); unfold rr; /-> hk : k < 3;  this✝ : 0 < cw k;  this : 0 ≤ tt k (qk k x (YY j))  ⊢ 0 ≤ cw k * (tt k (qk k x (YY j)) / (√(dk k x) * √(dk k (YY j)))) -/ positivity)
  have d : gg x^2*Kd x ≤ 8/58 := by
    rw [gsq H, inv_mul_le_iff₀ w0, WW, add_mul, sum_mul]; refine le_add_of_le_of_nonneg (sum_le_sum fun k hk => ?_) (by positivity)
    --> k : ℕ;  hk : k ∈ range 3  ⊢ t1 k * (cw k * (rr k x)⁻¹ * (rr k x)⁻¹) ≤ cw k * (rr k x)⁻¹ * (8 / 58)
    rw [mem_range] at hk; have := rp H hk x; have := (H.1 k hk).1
    --> hk : k < 3;  this✝ : 0 < rr k x;  this : 0 < cw k
    have t : t1 k ≤ ∑ m ∈ range 8, co m*1^m := sum_le_sum_of_subset_of_nonneg (range_mono (H.1 k hk).2.2.2.1) fun m _ _ => mul_nonneg (cop m) (by positivity)
    simp only [s8, cos', co0] at t; norm_num at t; field_simp; /-> t : t1 k ≤ 6435 / 2048  ⊢ t1 k * 58 ≤ rr k x * 8 -/ linarith [r k hk]
  have v (c : Space) (hc : |c i| ≤ 6) : ph (d2 x c) ≤ 58⁻¹ := by
    refine inv_anti₀ (by norm_num) (le_max_of_le_left ?_); rw [d2e, Real.sqrt_sq (norm_nonneg _)]
    --> ⊢ 58 ≤ ‖x - c‖
    have : |x i-c i| ≤ ‖x-c‖ := PiLp.norm_apply_le (x-c) i
    linarith [abs_sub_abs_le_abs_sub (x i) (c i)]
  have v : Vc x ≤ 3*58⁻¹+(7*58⁻¹+(4*58⁻¹+(1*58⁻¹+(1*58⁻¹+0)))) := by
    simp only [Vc, nuclei, List.map, List.sum_cons, List.sum_nil]
    --> ⊢ 3 * ph (d2 x !₂[3.078, 1.452, 0]) + (7 * ph (d2 x !₂[0.45, -0.647, 0]) + (4 * ph (d2 x !₂[-2.193, 0.302, 0]) + (1 * ph (d2 x !₂[0.812, -2.544, 0]) + (1 * ph (d2 x !₂[-4.422, 1.505, 0]) + 0)))) ≤ …
    gcongr <;> apply v <;> fin_cases i <;> norm_num [abs_le]
  unfold QQ; /-> ⊢ 0 ≤ par 0 - 1 / 8 * ∑ i, (gg x ^ 2 * AA i x) ^ 2 + Ph x - 1 / 2 * gg x ^ 2 * Kd x - par 1 * WW x - Vc x -/ linarith [mul_le_mul n1 w w0.le (by norm_num)]
def qc (d c k j : ℕ) := q0 d c k j (r0 d c k)
def kO (d c k : ℕ) := ∑ j ∈ range (dim 0), yw j/yr k j*(tt k (qc d c k j)+td k (qc d c k j)*(1-qc d c k j))
def cF (d c k m l : ℕ) := ∑ j ∈ range (dim 0), yw j/yr k j*td k (qc d c k j)*iv m (r0 d c k+yr k j) (r1 d c k+yr k j)*ym j l
def qD (d c k m : ℕ) (x : Space) := qd (cF d c k m 0) (cF d c k m 1) (cF d c k m 2) (cF d c k m 3) (cF d c k m 4) (x 0) (x 1) (x 2)
def pL (d c k x) := qD d c k 0 x+(rr k x+ -r0 d c k)*(qD d c k 1 x+(rr k x+ -r0 d c k)*qD d c k 2 x)
lemma Phl (d c) (x : Space) (h : ∀ i : Fin 3, |x i-cc d c i| ≤ cs d c/2) : ∑ k ∈ range 3, cw k*(rr k x)⁻¹*(pL d c k x+kO d c k) ≤ Ph x := by
  simp only [Ph, Ke, mul_sum]; rw [sum_comm]; refine sum_le_sum fun k hk => ?_
  --> k : ℕ;  hk : k ∈ range 3
  --> ⊢ … ≤ ∑ x_1 ∈ range (dim 0), yw x_1 * (cw k * (tt k (qk k x (YY x_1)) / (rr k x * rr k (YY x_1))))
  simp only [pL, qD, qd, cF, kO, sum_mul, mul_sum, ← sum_add_distrib]; refine sum_le_sum fun j hj => ?_
  --> j : ℕ;  hj : j ∈ range (dim 0)  ⊢ (long)
  rw [mem_range] at hk hj
  --> hk : k < 3;  hj : j < dim 0  ⊢ (long)
  have := rp H hk x; have := (H.1 k hk).1; have := H.2.1 j hj; have y0 := rp H hk (YY j); rw [← yre] at y0 ⊢
  --> this✝¹ : 0 < rr k x;  this✝ : 0 < cw k;  this : 0 ≤ yw j;  y0 : 0 < yr k j  ⊢ (long)
  have : 0 ≤ r0 d c k := Real.sqrt_nonneg _
  have : 0 ≤ r1 d c k := Real.sqrt_nonneg _
  have l : r1 d c k ≤ rr k x := by
    have b (i : Fin 3) : max (|cc d c i-cp k i|-cs d c/2) 0^2 ≤ (x i-cp k i)^2 := by
      rw [← sq_abs (x i-_)]; refine pow_le_pow_left₀ (le_max_right _ _) (max_le ?_ (abs_nonneg _)) 2
      --> ⊢ |cc d c ↑i - cp k ↑i| - cs d c / 2 ≤ |x.ofLp i - cp k ↑i|
      linarith [h i, abs_sub_le (cc d c i) (x i) (cp k i), abs_sub_comm (x i) (cc d c i)]
    apply Real.sqrt_le_sqrt; rw [s3]; /-> ⊢ max (|cc d c 0 - cp k 0| - cs d c / 2) 0 ^ 2 + max (|cc d c 1 - cp k 1| - cs d c / 2) 0 ^ 2 + max (|cc d c 2 - cp k 2| - cs d c / 2) 0 ^ 2 + ca k ≤ dk k x -/ exact add_le_add (add_le_add_three (b 0) (b 1) (b 2)) le_rfl
  have q : 0 ≤ qc d c k j := abs_nonneg _
  have t := tang k q (qkp H hk x (YY j)); have := tdp k q
  --> t : tt k (qc d c k j) + td k (qc d c k j) * (qk k x (YY j) - qc d c k j) ≤ tt k (qk k x (YY j))
  --> this : 0 ≤ td k (qc d c k j)  ⊢ (long)
  have e : -1/(r0 d c k+yr k j)^2+(rr k x-r0 d c k)*(2/(r0 d c k+yr k j)^3)-(rr k x-r0 d c k)^2*(2/((r0 d c k+yr k j)^3*(r1 d c k+yr k j))+1/((r0 d c k+yr k j)^2*(r1 d c k+yr k j)^2)) ≤ -1/(rr k x+yr k j)^2 := by
    grw [l]; apply le_of_eq; field_simp; /-> ⊢ (-(r0 d c k + yr k j) + (rr k x - r0 d c k) * 2) * (rr k x + yr k j) ^ 2 - (rr k x - r0 d c k) ^ 2 * (2 * (rr k x + yr k j) + (r0 d c k + yr k j)) = -(r0 d c k + yr k j) ^ 3 -/ ring
  have e := mul_le_mul_of_nonneg_left e (show 0 ≤ td k (qc d c k j)*d2 x (YY j) by unfold d2; /-> ⊢ 0 ≤ td k (qc d c k j) * ((x.ofLp 0 - (YY j).ofLp 0) ^ 2 + (x.ofLp 1 - (YY j).ofLp 1) ^ 2 + (x.ofLp 2 - (YY j).ofLp 2) ^ 2) -/ positivity)
  --> e : td k (qc d c k j) * d2 x (YY j) * (… - …) ≤ td k (qc d c k j) * d2 x (YY j) * (-1 / (rr k x + yr k j) ^ 2)
  --> ⊢ (long)
  have f := mul_le_mul_of_nonneg_left (add_le_add t e) (show 0 ≤ cw k*yw j/(rr k x*yr k j) by positivity)
  generalize tt k (qk k x (YY j)) = T at f ⊢
  --> T : ℝ  ⊢ (long)
  rw [qk, ← yre, show d2 x (YY j) = (x 0-yp j 0)^2+(x 1-yp j 1)^2+(x 2-yp j 2)^2 from rfl] at f
  generalize r0 d c k+yr k j = S at f ⊢; generalize r1 d c k+yr k j = Z at f ⊢
  --> S Z : ℝ  ⊢ (long)
  norm_num [iv, ym, s3]; linear_combination f
def FE := flowE (cw 0) (cw 1) (cw 2) (ca 0) (ca 1) (ca 2) (cp 0 0) (cp 0 1) (cp 0 2) (cp 1 0) (cp 1 1) (cp 1 2) (cp 2 0) (cp 2 1) (cp 2 2)
def QE (d c : ℕ) := qlowE (cw 0) (cw 1) (cw 2) (ca 0) (ca 1) (ca 2) (cp 0 0) (cp 0 1) (cp 0 2) (cp 1 0) (cp 1 1) (cp 1 2) (cp 2 0) (cp 2 1) (cp 2 2) (par 0) (par 1) (t1 0) (t1 1) (t1 2) (r0 d c 0) (r0 d c 1) (r0 d c 2) (kO d c 0) (kO d c 1) (kO d c 2) (cF d c 0 0 0) (cF d c 0 0 1) (cF d c 0 0 2) (cF d c 0 0 3) (cF d c 0 0 4) (cF d c 0 1 0) (cF d c 0 1 1) (cF d c 0 1 2) (cF d c 0 1 3) (cF d c 0 1 4) (cF d c 0 2 0) (cF d c 0 2 1) (cF d c 0 2 2) (cF d c 0 2 3) (cF d c 0 2 4) (cF d c 1 0 0) (cF d c 1 0 1) (cF d c 1 0 2) (cF d c 1 0 3) (cF d c 1 0 4) (cF d c 1 1 0) (cF d c 1 1 1) (cF d c 1 1 2) (cF d c 1 1 3) (cF d c 1 1 4) (cF d c 1 2 0) (cF d c 1 2 1) (cF d c 1 2 2) (cF d c 1 2 3) (cF d c 1 2 4) (cF d c 2 0 0) (cF d c 2 0 1) (cF d c 2 0 2) (cF d c 2 0 3) (cF d c 2 0 4) (cF d c 2 1 0) (cF d c 2 1 1) (cF d c 2 1 2) (cF d c 2 1 3) (cF d c 2 1 4) (cF d c 2 2 0) (cF d c 2 2 1) (cF d c 2 2 2) (cF d c 2 2 3) (cF d c 2 2 4)
def FL (d c : ℕ) := flow (cw 0) (cw 1) (cw 2) (ca 0) (ca 1) (ca 2) (cp 0 0) (cp 0 1) (cp 0 2) (cp 1 0) (cp 1 1) (cp 1 2) (cp 2 0) (cp 2 1) (cp 2 2) (fa d c 4/4 + fa d c 5/4 + fa d c 6/4) (fa d c 10/4 + fa d c 17/4 + 3*fa d c 7/20) (-3*fa d c 6) (-fa d c 7) (3*fa d c 11/20 + fa d c 18/4 + fa d c 9/4) (-fa d c 8) (-3*fa d c 9) (-3*fa d c 5) (-3*fa d c 10) (-fa d c 11) (fa d c 13/4 + fa d c 16/4 + 3*fa d c 19/20) (-fa d c 12) (-3*fa d c 13) (-fa d c 14) (-fa d c 15) (-3*fa d c 16) (-3*fa d c 4) (-3*fa d c 17) (-3*fa d c 18) (-fa d c 19) (cc d c 0) (cc d c 1) (cc d c 2) (1/cs d c)
def QL (d c : ℕ) := qlow (cw 0) (cw 1) (cw 2) (ca 0) (ca 1) (ca 2) (cp 0 0) (cp 0 1) (cp 0 2) (cp 1 0) (cp 1 1) (cp 1 2) (cp 2 0) (cp 2 1) (cp 2 2) (par 0) (par 1) (t1 0) (t1 1) (t1 2) (r0 d c 0) (r0 d c 1) (r0 d c 2) (kO d c 0) (kO d c 1) (kO d c 2) (cF d c 0 0 0) (cF d c 0 0 1) (cF d c 0 0 2) (cF d c 0 0 3) (cF d c 0 0 4) (cF d c 0 1 0) (cF d c 0 1 1) (cF d c 0 1 2) (cF d c 0 1 3) (cF d c 0 1 4) (cF d c 0 2 0) (cF d c 0 2 1) (cF d c 0 2 2) (cF d c 0 2 3) (cF d c 0 2 4) (cF d c 1 0 0) (cF d c 1 0 1) (cF d c 1 0 2) (cF d c 1 0 3) (cF d c 1 0 4) (cF d c 1 1 0) (cF d c 1 1 1) (cF d c 1 1 2) (cF d c 1 1 3) (cF d c 1 1 4) (cF d c 1 2 0) (cF d c 1 2 1) (cF d c 1 2 2) (cF d c 1 2 3) (cF d c 1 2 4) (cF d c 2 0 0) (cF d c 2 0 1) (cF d c 2 0 2) (cF d c 2 0 3) (cF d c 2 0 4) (cF d c 2 1 0) (cF d c 2 1 1) (cF d c 2 1 2) (cF d c 2 1 3) (cF d c 2 1 4) (cF d c 2 2 0) (cF d c 2 2 1) (cF d c 2 2 2) (cF d c 2 2 3) (cF d c 2 2 4) (qa d c 4/4 + qa d c 5/4 + qa d c 6/4) (qa d c 10/4 + qa d c 17/4 + 3*qa d c 7/20) (-3*qa d c 6) (-qa d c 7) (3*qa d c 11/20 + qa d c 18/4 + qa d c 9/4) (-qa d c 8) (-3*qa d c 9) (-3*qa d c 5) (-3*qa d c 10) (-qa d c 11) (qa d c 13/4 + qa d c 16/4 + 3*qa d c 19/20) (-qa d c 12) (-3*qa d c 13) (-qa d c 14) (-qa d c 15) (-3*qa d c 16) (-3*qa d c 4) (-3*qa d c 17) (-3*qa d c 18) (-qa d c 19) (cc d c 0) (cc d c 1) (cc d c 2) (1/cs d c)
def g' (x) := ph ((∑ k ∈ range 3, cw k*ph (dk k x))+0.000001)
lemma phk (x) (k) (h : k < 3) : ph (dk k x) = (rr k x)⁻¹ := phe (by linarith [dkb H h x])
lemma ge' (x) : g' x = gg x := by
  rw [g', sum_congr rfl fun k h => by rw [phk H x k (mem_range.1 h)]]; /-> ⊢ ph (∑ k ∈ range 3, cw k * (rr k x)⁻¹ + 1e-6) = gg x -/ exact phe (t := WW x) (by linarith [Wb H x])
lemma FEe (x : Space) : FE (x 0) (x 1) (x 2) = -1*(gg x*gg x) := by rw [← ge' H, g', s33]; /-> ⊢ FE (x.ofLp 0) (x.ofLp 1) (x.ofLp 2) = -1 * (ph (cw 0 * ph (dk 0 x) + cw 1 * ph (dk 1 x) + cw 2 * ph (dk 2 x) + 1e-6) * ph (cw 0 * ph (dk 0 x) + cw 1 * ph (dk 1 x) + cw 2 * ph (dk 2 x) + 1e-6)) -/ rfl
set_option maxHeartbeats 2000000 in
lemma QEl (d c) (x : Space) (h : ∀ i : Fin 3, |x i-cc d c i| ≤ cs d c/2) : QE d c (x 0) (x 1) (x 2) ≤ QQ x := by
  let A (i : Fin 3) := g' x*g' x*∑ k ∈ range 3, cw k*ph (dk k x)*ph (dk k x)*ph (dk k x)*(x i-cp k i)
  let B (k) := cw k*ph (dk k x)*(qD d c k 0 x+(dk k x*ph (dk k x)+ -r0 d c k)*(qD d c k 1 x+(dk k x*ph (dk k x)+ -r0 d c k)*qD d c k 2 x)+(kO d c k-par 1))
  let C (z a b : ℝ) := -z*ph (ds a b 0 0 (x 0) (x 1) (x 2))
  let D := ∑ k ∈ range 3, t1 k*(cw k*ph (dk k x)*ph (dk k x))
  have e : QE d c (x 0) (x 1) (x 2) = -0.125*(A 0*A 0+A 1*A 1+A 2*A 2)+ -0.5*(g' x*g' x*D)+B 0+B 1+B 2+C 3 3.078 1.452+C 7 0.45 (-0.647)+C 4 (-2.193) 0.302+C 1 0.812 (-2.544)+C 1 (-4.422) 1.505+(par 0-par 1*0.000001) := by
    simp only [A, D, g', s33]; rfl
  have a (i) : A i = gg x^2*AA i x := by
    simp only [A, ge' H, sq]; congr 1; /-> ⊢ ∑ x_1 ∈ range 3, cw x_1 * ph (dk x_1 x) * ph (dk x_1 x) * ph (dk x_1 x) * (x.ofLp i - cp x_1 ↑i) = AA i x -/ exact sum_congr rfl fun k h => by rw [phk H x k (mem_range.1 h)]
  have dd : D = Kd x := sum_congr rfl fun k h => by rw [phk H x k (mem_range.1 h)]
  have b (k) (h : k ∈ range 3) : B k = cw k*(rr k x)⁻¹*(pL d c k x+kO d c k)-par 1*(cw k*(rr k x)⁻¹) := by
    rw [mem_range] at h; simp only [B, phk H x k h, pL]; rw [← rsq H h, sq, mul_self_mul_inv]; /-> h : k < 3  ⊢ cw k * (rr k x)⁻¹ * (qD d c k 0 x + (rr k x + -r0 d c k) * (qD d c k 1 x + (rr k x + -r0 d c k) * qD d c k 2 x) + (kO d c k - par 1)) = cw k * (rr k x)⁻¹ * (qD d c k 0 x + (rr k x + -r0 d c k) * (qD d c k 1 x + (rr k x + -r0 d c k) * qD d c k 2 x) + kO d c k) - par 1 * (cw k * (rr k x)⁻¹) -/ ring
  have b := sum_congr rfl b; rw [s33, sum_sub_distrib, ← mul_sum] at b
  have cc (z a b) : C z a b = -z*ph (d2 x !₂[a,b,0]) := by simp [C, ds, d2]
  rw [e]; simp only [a, dd, cc, ge' H, QQ, WW, Fin.sum_univ_three, Vc, nuclei, List.map, List.sum_cons, List.sum_nil]
  linarith [Phl H d c x h]
end EA
end
end
section
open MeasureTheory Finset Numerics
noncomputable section
namespace EA
lemma pull (n N : ℕ) (A : ℕ → ℕ) (C B w : ℕ → ℕ → ℕ) (M : ℕ → ℕ → ℕ → ℝ) (x : ℕ → ℝ) (Y : ℕ → ℕ → ℝ)
    (h : ∀ i < n, ∀ e < 2, C i e < N ∧ B i e < A (C i e))
    (y : ∀ c < N, ∀ a < A c, Y c a = ∑ i ∈ range n, x i*((∑ e ∈ range 2, if C i e = c ∧ B i e = a then w i e else 0 : ℕ):ℝ)) :
    ∑ i ∈ range n, ∑ j ∈ range n, x i*(∑ e ∈ range 2, ∑ f ∈ range 2, if C i e = C j f then (w i e:ℝ)*w j f*M (C i e) (B i e) (B j f) else 0)*x j = ∑ c ∈ range N, ∑ a ∈ range (A c), Y c a*∑ b ∈ range (A c), Y c b*M c a b := by
  have k (c) (hc : c ∈ range N) (G : ℕ → ℝ) : ∑ a ∈ range (A c), Y c a*G a = ∑ i ∈ range n, ∑ e ∈ range 2, if C i e = c then x i*w i e*G (B i e) else 0 := by
    rw [sum_congr rfl fun a ha => by rw [y c (mem_range.1 hc) a (mem_range.1 ha)]]
    --> ⊢ ∑ a ∈ range (A c), (∑ i ∈ range n, x i * ↑(∑ e ∈ range 2, if C i e = c ∧ B i e = a then w i e else 0)) * G a = …
    push_cast; simp only [mul_sum, sum_mul]; rw [sum_comm]; refine sum_congr rfl fun i hi => ?_
    --> i : ℕ;  hi : i ∈ range n
    --> ⊢ ∑ x_1 ∈ range (A c), ∑ i_1 ∈ range 2, (x i * if C i i_1 = c ∧ B i i_1 = x_1 then ↑(w i i_1) else 0) * G x_1 = …
    rw [sum_comm]; refine sum_congr rfl fun e he => ?_
    --> e : ℕ;  he : e ∈ range 2
    --> ⊢ ∑ x_1 ∈ range (A c), (x i * if C i e = c ∧ B i e = x_1 then ↑(w i e) else 0) * G x_1 = …
    by_cases q : C i e = c
    --> q : C i e = c
    · subst q; /-> hc : C i e ∈ range N  ⊢ ∑ x_1 ∈ range (A (C i e)), (x i * if C i e = C i e ∧ B i e = x_1 then ↑(w i e) else 0) * G x_1 = if C i e = C i e then x i * ↑(w i e) * G (B i e) else 0 -/ simp [(h i (mem_range.1 hi) e (mem_range.1 he)).2]
    --> q : ¬C i e = c
    · simp [q]
  symm; rw [sum_congr rfl fun c hc => k c hc _, sum_comm]; refine sum_congr rfl fun i hi => ?_
  --> i : ℕ;  hi : i ∈ range n
  --> ⊢ (∑ x_1 ∈ range N, ∑ e ∈ range 2, if C i e = x_1 then x i * ↑(w i e) * ∑ b ∈ range (A x_1), Y x_1 b * M x_1 (B i e) b else 0) = …
  conv_rhs => simp only [mul_sum, sum_mul]; rw [sum_comm]
  --> ⊢ … = ∑ y ∈ range 2, ∑ x_1 ∈ range n, ∑ i_1 ∈ range 2, (x i * if C i y = C x_1 i_1 then ↑(w i y) * ↑(w x_1 i_1) * M (C i y) (B i y) (B x_1 i_1) else 0) * x x_1
  rw [sum_comm]; refine sum_congr rfl fun e he => ?_
  --> e : ℕ;  he : e ∈ range 2
  --> ⊢ (∑ x_1 ∈ range N, …) = ∑ x_1 ∈ range n, ∑ i_1 ∈ range 2, (x i * if C i e = C x_1 i_1 then ↑(w i e) * ↑(w x_1 i_1) * M (C i e) (B i e) (B x_1 i_1) else 0) * x x_1
  have m := mem_range.2 (h i (mem_range.1 hi) e (mem_range.1 he)).1
  --> m : C i e ∈ range N
  rw [sum_ite_eq, if_pos m, k _ m]; simp only [mul_sum]
  --> ⊢ (∑ x_1 ∈ range n, ∑ i_1 ∈ range 2, x i * ↑(w i e) * if C x_1 i_1 = C i e then x x_1 * ↑(w x_1 i_1) * M (C i e) (B i e) (B x_1 i_1) else 0) = …
  refine sum_congr rfl fun j _ => sum_congr rfl fun f _ => ?_
  --> j : ℕ;  x✝¹ : j ∈ range n;  f : ℕ;  x✝ : f ∈ range 2
  --> ⊢ (x i * ↑(w i e) * if C j f = C i e then x j * ↑(w j f) * M (C i e) (B i e) (B j f) else 0) = (x i * if C i e = C j f then ↑(w i e) * ↑(w j f) * M (C i e) (B i e) (B j f) else 0) * x j
  split_ifs <;> first | omega | ring
lemma cutq {m n} (h : m ≤ n) (x : ℕ → ℝ) (M : ℕ → ℕ → ℝ) : ∑ i ∈ range n, ∑ j ∈ range n, x i*(if i < m ∧ j < m then M i j else 0)*x j = ∑ i ∈ range m, x i*∑ j ∈ range m, x j*M i j := by
  have : range m = (range n).filter (· < m) := by ext; simp; /-> ⊢ a✝ < m → a✝ < n -/ omega
  simp only [this, sum_filter, mul_sum]; refine sum_congr rfl fun i _ => ?_
  --> i : ℕ;  x✝ : i ∈ range n
  --> ⊢ … = if i < m then ∑ i_1 ∈ range n, x i * if i_1 < m then x i_1 * M i i_1 else 0 else 0
  by_cases q : i < m <;> simp [q, mul_assoc, mul_comm (M _ _)]
lemma gram (n) (x : ℕ → ℝ) (v : ℕ → ℕ → ℝ) (c : ℝ) : ∑ i ∈ range n, ∑ j ∈ range n, x i*(c*∑ k ∈ range 8, v k i*v k j)*x j = c*∑ k ∈ range 8, (∑ i ∈ range n, x i*v k i)^2 := by
  simp only [sq, mul_sum, sum_mul]; symm; rw [sum_comm]; refine sum_congr rfl fun i _ => ?_
  --> i : ℕ;  x✝ : i ∈ range n
  --> ⊢ ∑ x_1 ∈ range 8, ∑ i_1 ∈ range n, c * (x i_1 * v x_1 i_1 * (x i * v x_1 i)) = ∑ x_1 ∈ range n, ∑ i_1 ∈ range 8, x i * (c * (v i_1 i * v i_1 x_1)) * x x_1
  rw [sum_comm]; /-> ⊢ ∑ y ∈ range n, ∑ x_1 ∈ range 8, c * (x y * v x_1 y * (x i * v x_1 i)) = … -/ exact sum_congr rfl fun i _ => sum_congr rfl fun i _ => by ring
lemma disc (H : Facts) (Z : ℕ → ℝ) (Y : ℕ → ℕ → ℕ → ℝ) (h : ∀ d < dim 1, ∀ c < nc d, ∀ a < 7, ∑ t ∈ range 4, Z (gid d (fw d c a t)) = 4*Y d c a) :
    0 ≤ (∑ d ∈ range (dim 1), ∑ c ∈ range (nc d), ∑ a ∈ range 7, Y d c a*∑ b ∈ range 7, Y d c b*mm d c a b)+∑ k ∈ range 8, (∑ d ∈ range (dim 1), ∑ c ∈ range (nc d), pq d c k*cs d c^3*Y d c 6)^2 := by
  obtain ⟨-, -, -, -, -, -, F, L, T, -, -, P, Q, -⟩ := H
  --> L : ∀ d < dim 1, (∀ i < nv d, ∀ e < 2, li d i e 0 < nc d ∧ li d i e 1 < 7) ∧ (∀ c < nc d, ∀ a < 7, ∀ i < nv d, (∑ e ∈ range 2, if li d i e 0 = c ∧ li d i e 1 = a then li d i e 2 else 0) = cnt d c a i) ∧ 8 ≤ nb d ∧ nb d ≤ nv d ∧ (∀ k < 8, gid d k = 8 * d + k) ∧ ∀ c < nc d, ∀ a < 7, ∀ t < 4, 8 * dim 1 ≤ gid d (fw d c a t)
  --> T : 8 * dim 1 ≤ dim 2 ∧ (∀ i < dim 2, ∀ e < 2, ti i e 0 < dim 1 ∧ ti i e 1 < nb (ti i e 0)) ∧ ∀ d < dim 1, ∀ a < nb d, gid d a < dim 2 ∧ ∀ i < dim 2, (∑ e ∈ range 2, if ti i e 0 = d ∧ ti i e 1 = a then ti i e 2 else 0) = if gid d a = i then 1 else 0
  --> P : ∀ d < dim 1, psd (nv d) fun i j => (∑ e ∈ range 2, ∑ f ∈ range 2, if li d i e 0 = li d j f 0 then ↑(li d i e 2) * ↑(li d j f 2) * mm d (li d i e 0) (li d i e 1) (li d j f 1) else 0) / 16 + 1000000 * ∑ k ∈ range 8, cv d k i * cv d k j - if i < nb d ∧ j < nb d then smat d i j else 0
  --> Q : psd (dim 2) fun i j => (∑ e ∈ range 2, ∑ f ∈ range 2, if ti i e 0 = ti j f 0 then ↑(ti i e 2) * ↑(ti j f 2) * smat (ti i e 0) (ti i e 1) (ti j f 1) else 0) + if i < 8 * dim 1 ∧ j < 8 * dim 1 then dl (i % 8) (j % 8) else 0
  let p (d k) := ∑ c ∈ range (nc d), pq d c k*cs d c^3*Y d c 6
  obtain ⟨X, x1, x2⟩ : ∃ X : ℕ → ℝ, (∀ d < dim 1, ∀ k < 8, X (8*d+k) = p d k) ∧ ∀ g, 8*dim 1 ≤ g → X g = Z g :=
    ⟨fun g => if g < 8*dim 1 then p (g/8) (g%8) else Z g, fun d _ k _ => (if_pos (by omega)).trans (congrArg₂ p (by omega) (by omega)), fun g _ => if_neg (by omega)⟩
  have Q := Q X; simp only [mul_add, add_mul, sum_add_distrib] at Q
  --> Q : 0 ≤ ∑ x ∈ range (dim 2), ∑ x_1 ∈ range (dim 2), (X x * ∑ e ∈ range 2, ∑ f ∈ range 2, if ti x e 0 = ti x_1 f 0 then ↑(ti x e 2) * ↑(ti x_1 f 2) * smat (ti x e 0) (ti x e 1) (ti x_1 f 1) else 0) * X x_1 + ∑ x ∈ range (dim 2), ∑ x_1 ∈ range (dim 2), (X x * if x < 8 * dim 1 ∧ x_1 < 8 * dim 1 then dl (x % 8) (x_1 % 8) else 0) * X x_1
  rw [pull _ (dim 1) nb (ti · · 0) (ti · · 1) (ti · · 2) smat X (fun d a => X (gid d a)) T.2.1 (fun d hd a ha => by
    --> d : ℕ;  hd : d < dim 1;  a : ℕ;  ha : a < nb d
    --> ⊢ X (gid d a) = ∑ i ∈ range (dim 2), X i * ↑(∑ e ∈ range 2, if ti i e 0 = d ∧ ti i e 1 = a then ti i e 2 else 0)
    obtain ⟨u, v⟩ := T.2.2 d hd a ha
    --> u : gid d a < dim 2
    --> v : ∀ i < dim 2, (∑ e ∈ range 2, if ti i e 0 = d ∧ ti i e 1 = a then ti i e 2 else 0) = if gid d a = i then 1 else 0
    rw [sum_congr rfl fun i hi => by rw [v i (mem_range.1 hi)]]; simp [u]), cutq T.1] at Q
  --> Q : 0 ≤ ∑ c ∈ range (dim 1), ∑ a ∈ range (nb c), X (gid c a) * ∑ b ∈ range (nb c), X (gid c b) * smat c a b + ∑ i ∈ range (8 * dim 1), X i * ∑ j ∈ range (8 * dim 1), X j * dl (i % 8) (j % 8)
  refine Q.trans (add_le_add (sum_le_sum fun d hd => ?_) (le_of_eq ?_))
  --> d : ℕ;  hd : d ∈ range (dim 1)
  --> ⊢ ∑ a ∈ range (nb d), X (gid d a) * ∑ b ∈ range (nb d), X (gid d b) * smat d a b ≤ …
  · rw [mem_range] at hd; obtain ⟨l1, l2, l3, l4, l5, l6⟩ := L d hd
    --> hd : d < dim 1;  l1 : ∀ i < nv d, ∀ e < 2, li d i e 0 < nc d ∧ li d i e 1 < 7
    --> l2 : ∀ c < nc d, ∀ a < 7, ∀ i < nv d, (∑ e ∈ range 2, if li d i e 0 = c ∧ li d i e 1 = a then li d i e 2 else 0) = cnt d c a i
    --> l3 : 8 ≤ nb d;  l4 : nb d ≤ nv d;  l5 : ∀ k < 8, gid d k = 8 * d + k
    --> l6 : ∀ c < nc d, ∀ a < 7, ∀ t < 4, 8 * dim 1 ≤ gid d (fw d c a t)
    have y (c) (hc : c < nc d) (a) (ha : a < 7) : ∑ i ∈ range (nv d), X (gid d i)*cnt d c a i = 4*Y d c a := by
      rw [← h d hd c hc a ha]; simp only [cnt, Nat.cast_sum, mul_sum]; rw [sum_comm]; refine sum_congr rfl fun t ht => ?_
      --> t : ℕ;  ht : t ∈ range 4
      --> ⊢ ∑ x ∈ range (nv d), X (gid d x) * ↑(if fw d c a t = x then 1 else 0) = Z (gid d (fw d c a t))
      rw [mem_range] at ht; /-> ht : t < 4 -/ simp [(F d hd c hc a ha).1 t ht, x2 _ (l6 c hc a ha t ht)]
    have z (k) (hk : k ∈ range 8) : (∑ i ∈ range (nv d), X (gid d i)*cv d k i)^2 = 0 := by
      rw [mem_range] at hk; simp only [sq_eq_zero_iff, cv, mul_sub, sum_sub_distrib, sub_eq_zero, mul_sum]
      --> hk : k < 8
      --> ⊢ ∑ x ∈ range (nv d), X (gid d x) * dl x k = ∑ x ∈ range (nv d), ∑ i ∈ range (nc d), X (gid d x) * if cnt d i 6 x ≠ 0 then pq d i k * cs d i ^ 3 * (↑(cnt d i 6 x) / 4) else 0
      trans p d k
      --> ⊢ ∑ x ∈ range (nv d), X (gid d x) * dl x k = p d k
      · simp [dl, show k < nv d by omega, l5 k hk, x1 d hd k hk]
      --> ⊢ p d k = ∑ x ∈ range (nv d), ∑ i ∈ range (nc d), X (gid d x) * if cnt d i 6 x ≠ 0 then pq d i k * cs d i ^ 3 * (↑(cnt d i 6 x) / 4) else 0
      rw [sum_comm]; refine sum_congr rfl fun c hc => ?_
      --> c : ℕ;  hc : c ∈ range (nc d)
      --> ⊢ pq d c k * cs d c ^ 3 * Y d c 6 = ∑ x ∈ range (nv d), X (gid d x) * if cnt d c 6 x ≠ 0 then pq d c k * cs d c ^ 3 * (↑(cnt d c 6 x) / 4) else 0
      trans pq d c k*cs d c^3/4*(4*Y d c 6); /-> ⊢ pq d c k * cs d c ^ 3 * Y d c 6 = pq d c k * cs d c ^ 3 / 4 * (4 * Y d c 6) -/ ring
      --> ⊢ pq d c k * cs d c ^ 3 / 4 * (4 * Y d c 6) = …
      rw [← y c (mem_range.1 hc) 6 (by omega), mul_sum]; refine sum_congr rfl fun i _ => ?_
      --> i : ℕ;  x✝ : i ∈ range (nv d)
      --> ⊢ pq d c k * cs d c ^ 3 / 4 * (X (gid d i) * ↑(cnt d c 6 i)) = X (gid d i) * if cnt d c 6 i ≠ 0 then pq d c k * cs d c ^ 3 * (↑(cnt d c 6 i) / 4) else 0
      by_cases q : cnt d c 6 i = 0 <;> simp [q]; /-> q : ¬cnt d c 6 i = 0  ⊢ … = X (gid d i) * (pq d c k * cs d c ^ 3 * (↑(cnt d c 6 i) / 4)) -/ ring
    have P := P d hd fun i => X (gid d i)
    --> P : 0 ≤ ∑ i ∈ range (nv d), ∑ j ∈ range (nv d), X (gid d i) * (fun i j => …) i j * X (gid d j)
    simp only [mul_add, add_mul, sum_add_distrib, mul_sub, sub_mul, sum_sub_distrib, ← mul_div_assoc, div_mul_eq_mul_div, ← sum_div] at P
    rw [cutq l4, gram, sum_eq_zero z, pull _ (nc d) (fun _ => 7) (li d · · 0) (li d · · 1) (li d · · 2) (mm d) _ (fun c a => 4*Y d c a) l1 (fun c hc a ha => by
      --> P : 0 ≤ (∑ i ∈ range (nv d), ∑ i_1 ∈ range (nv d), (X (gid d i) * ∑ e ∈ range 2, ∑ f ∈ range 2, if li d i e 0 = li d i_1 f 0 then ↑(li d i e 2) * ↑(li d i_1 f 2) * mm d (li d i e 0) (li d i e 1) (li d i_1 f 1) else 0) * X (gid d i_1)) / 16 + 1000000 * 0 - ∑ i ∈ range (nb d), X (gid d i) * ∑ j ∈ range (nb d), X (gid d j) * smat d i j
      --> c : ℕ;  hc : c < nc d;  a : ℕ;  ha : a < 7
      --> ⊢ 4 * Y d c a = ∑ i ∈ range (nv d), X (gid d i) * ↑(∑ e ∈ range 2, if li d i e 0 = c ∧ li d i e 1 = a then li d i e 2 else 0)
      rw [← y c hc a ha]; exact sum_congr rfl fun i hi => by rw [l2 c hc a ha i (mem_range.1 hi)])] at P
    --> P : 0 ≤ (∑ c ∈ range (nc d), ∑ a ∈ range 7, 4 * Y d c a * ∑ b ∈ range 7, 4 * Y d c b * mm d c a b) / 16 + 1000000 * 0 - ∑ i ∈ range (nb d), X (gid d i) * ∑ j ∈ range (nb d), X (gid d j) * smat d i j
    simp only [mul_assoc, ← mul_sum, mul_left_comm (Y _ _ _) 4] at P; /-> P : 0 ≤ 4 * (4 * ∑ i ∈ range (nc d), ∑ i_1 ∈ range 7, Y d i i_1 * ∑ i_2 ∈ range 7, Y d i i_2 * mm d i i_1 i_2) / 16 + 1000000 * 0 - … -/ linarith
  --> ⊢ ∑ i ∈ range (8 * dim 1), X i * ∑ j ∈ range (8 * dim 1), X j * dl (i % 8) (j % 8) = …
  · have g := gram (8*dim 1) X (fun k i => dl (i%8) k) 1
    --> g : ∑ i ∈ range (8 * dim 1), ∑ j ∈ range (8 * dim 1), X i * (1 * ∑ k ∈ range 8, dl (i % 8) k * dl (j % 8) k) * X j = 1 * ∑ k ∈ range 8, (∑ i ∈ range (8 * dim 1), X i * dl (i % 8) k) ^ 2
    have a (i j) : ∑ k ∈ range 8, dl (i%8) k*dl (j%8) k = dl (i%8) (j%8) := by simp [dl, Nat.mod_lt]
    simp only [a, one_mul] at g
    --> g : ∑ x ∈ range (8 * dim 1), ∑ x_1 ∈ range (8 * dim 1), X x * dl (x % 8) (x_1 % 8) * X x_1 = …
    refine Eq.trans (by simp only [mul_sum, mul_assoc, mul_comm (dl _ _)]) (g.trans (sum_congr rfl fun k hk => ?_))
    --> k : ℕ;  hk : k ∈ range 8  ⊢ (∑ i ∈ range (8 * dim 1), X i * dl (i % 8) k) ^ 2 = …
    have b (n) (hn : n ≤ dim 1) : ∑ i ∈ range (8*n), X i*dl (i%8) k = ∑ d ∈ range n, p d k := by
      induction n with
      --> hn : 0 ≤ dim 1  ⊢ ∑ i ∈ range (8 * 0), X i * dl (i % 8) k = ∑ d ∈ range 0, p d k
      | zero => simp
      | succ n ih =>
        --> ih : n ≤ dim 1 → ∑ i ∈ range (8 * n), X i * dl (i % 8) k = ∑ d ∈ range n, p d k;  hn : n + 1 ≤ dim 1
        --> ⊢ ∑ i ∈ range (8 * (n + 1)), X i * dl (i % 8) k = ∑ d ∈ range (n + 1), p d k
        rw [Nat.mul_succ, sum_range_add, ih (by omega), sum_range_succ _ n]; congr 1
        --> ⊢ ∑ x ∈ range 8, X (8 * n + x) * dl ((8 * n + x) % 8) k = p n k
        rw [sum_congr rfl fun i hi => by rw [x1 n hn i (mem_range.1 hi), Nat.mul_add_mod, Nat.mod_eq_of_lt (mem_range.1 hi)]]; /-> ⊢ ∑ i ∈ range 8, p n i * dl i k = p n k -/ simp [dl, mem_range.1 hk]
    rw [b _ le_rfl]
lemma sub1 {n : ℕ} (hn : 0 < n) (s : ℝ) {t : ℝ} (h : |t| ≤ 1/2) : ∃ i ∈ range n, ∃ ξ : ℝ, |ξ| ≤ 1 ∧ s*t = off n i s+s/n/2*ξ := by
  have a (n : ℕ) (u : ℝ) (h : 0 ≤ u) (k : u ≤ n+1) : ∃ i ≤ n, (i:ℝ) ≤ u ∧ u ≤ i+1 := by
    by_cases q : n ≤ u
    --> q : ↑n ≤ u
    · exact ⟨n, le_rfl, q, k⟩
    --> q : ¬↑n ≤ u
    · exact ⟨⌊u⌋₊, Nat.floor_le_of_le (by linarith), Nat.floor_le h, (Nat.lt_floor_add_one u).le⟩
  obtain ⟨n, rfl⟩ := Nat.exists_eq_succ_of_ne_zero hn.ne'
  --> hn : 0 < n.succ  ⊢ ∃ i ∈ range n.succ, ∃ ξ, |ξ| ≤ 1 ∧ s * t = off n.succ i s + s / ↑n.succ / 2 * ξ
  rw [abs_le] at h; have : (0:ℝ) ≤ n := by positivity
  --> h : -(1 / 2) ≤ t ∧ t ≤ 1 / 2
  obtain ⟨i, b, c, d⟩ := a n ((n+1)*(t+1/2)) (by nlinarith) (by nlinarith)
  --> i : ℕ;  b : i ≤ n;  c : ↑i ≤ (↑n + 1) * (t + 1 / 2);  d : (↑n + 1) * (t + 1 / 2) ≤ ↑i + 1
  refine ⟨i, mem_range.2 (by omega), 2*((n+1)*(t+1/2)-i)-1, abs_le.2 ⟨by linarith, by linarith⟩, ?_⟩
  --> ⊢ s * t = off n.succ i s + s / ↑n.succ / 2 * (2 * ((↑n + 1) * (t + 1 / 2) - ↑i) - 1)
  unfold off; push_cast; field_simp; /-> ⊢ s * t * 2 * (↑n + 1) = s * (↑i * 2 + 1 - (↑n + 1) + ((↑n + 1) * (t * 2 + 1) - ↑i * 2 - 1)) -/ ring
lemma sub3 {F E} (L : Low F E) {n} (hn : 0 < n) (s : ℝ) (c q : ℕ → ℝ)
    (h : (∑ i ∈ range n, ∑ j ∈ range n, ∑ k ∈ range n, if q 3+q 0*off n i s+q 1*off n j s+q 2*off n k s ≤ F (c 0+off n i s) (c 1+off n j s) (c 2+off n k s) (s/n/2) (q 0) (q 1) (q 2) then 0 else 1) = 0)
    (x : V3) (hx : ∀ i, |x i| ≤ 1/2) : q 3+∑ i : Fin 3, q i*s*x i ≤ E (c 0+s*x 0) (c 1+s*x 1) (c 2+s*x 2) := by
  choose i hi ξ a b using fun i => sub1 hn s (hx i)
  --> i : Fin 3 → ℕ;  hi : ∀ (i_1 : Fin 3), i i_1 ∈ range n;  ξ : Fin 3 → ℝ;  a : ∀ (i : Fin 3), |ξ i| ≤ 1
  --> b : ∀ (i_1 : Fin 3), s * x i_1 = off n (i i_1) s + s / ↑n / 2 * ξ i_1
  have h := sum_eq_zero_iff.1 (sum_eq_zero_iff.1 (sum_eq_zero_iff.1 h _ (hi 0)) _ (hi 1)) _ (hi 2)
  --> h : (if q 3 + q 0 * off n (i 0) s + q 1 * off n (i 1) s + q 2 * off n (i 2) s ≤ F (c 0 + off n (i 0) s) (c 1 + off n (i 1) s) (c 2 + off n (i 2) s) (s / ↑n / 2) (q 0) (q 1) (q 2) then 0 else 1) = 0
  split_ifs at h with k
  --> k : q 3 + q 0 * off n (i 0) s + q 1 * off n (i 1) s + q 2 * off n (i 2) s ≤ F (c 0 + off n (i 0) s) (c 1 + off n (i 1) s) (c 2 + off n (i 2) s) (s / ↑n / 2) (q 0) (q 1) (q 2)
  --> h : 0 = 0
  simp only [Fin.sum_univ_three, mul_assoc, b, ← add_assoc]
  --> ⊢ q 3 + q ↑0 * (off n (i 0) s + s / ↑n / 2 * ξ 0) + q ↑1 * (off n (i 1) s + s / ↑n / 2 * ξ 1) + q ↑2 * (off n (i 2) s + s / ↑n / 2 * ξ 2) ≤ E (c 0 + off n (i 0) s + s / ↑n / 2 * ξ 0) (c 1 + off n (i 1) s + s / ↑n / 2 * ξ 1) (c 2 + off n (i 2) s + s / ↑n / 2 * ξ 2)
  refine le_trans ?_ (L _ _ _ _ (q 0) (q 1) (q 2) ξ a); simp only [Fin.val_zero, Fin.val_one, Fin.val_two]; /-> ⊢ q 3 + q 0 * (off n (i 0) s + s / ↑n / 2 * ξ 0) + q 1 * (off n (i 1) s + s / ↑n / 2 * ξ 1) + q 2 * (off n (i 2) s + s / ↑n / 2 * ξ 2) ≤ F (c 0 + off n (i 0) s) (c 1 + off n (i 1) s) (c 2 + off n (i 2) s) (s / ↑n / 2) (q 0) (q 1) (q 2) + s / ↑n / 2 * (q 0 * ξ 0 + q 1 * ξ 1 + q 2 * ξ 2) -/ linarith
def HH (q : ℕ → ℕ → ℕ → ℝ) (d c : ℕ) := horn (q d c 4/4 + q d c 5/4 + q d c 6/4) (q d c 10/4 + q d c 17/4 + 3*q d c 7/20) (-3*q d c 6) (-q d c 7) (3*q d c 11/20 + q d c 18/4 + q d c 9/4) (-q d c 8) (-3*q d c 9) (-3*q d c 5) (-3*q d c 10) (-q d c 11) (q d c 13/4 + q d c 16/4 + 3*q d c 19/20) (-q d c 12) (-3*q d c 13) (-q d c 14) (-q d c 15) (-3*q d c 16) (-3*q d c 4) (-3*q d c 17) (-3*q d c 18) (-q d c 19) (cc d c 0) (cc d c 1) (cc d c 2) (1/cs d c)
lemma HHe (q d c) (s : 0 < cs d c) (x : V3) : HH q d c (cc d c 0+cs d c*x 0) (cc d c 1+cs d c*x 1) (cc d c 2+cs d c*x 2) = -eta (q d c) x := by
  have e (a t : ℝ) : 1/cs d c*(a+cs d c*t-a) = t := by field_simp; /-> ⊢ a + cs d c * t - a = cs d c * t -/ ring
  simp only [HH, horn, e, eta, lg0, lg1, lg2, lg3]; ring
def Yv (v : Space → ℝ) (d c a : ℕ) := Mn v (fun i => slc d c a i) (fun i => sls d c a i)
def bx (d c : ℕ) := box (fun i => cc d c i) (cs d c)
lemma Y6 (v d c) : Yv v d c 6 = Mn v (fun i => cc d c i) (fun _ => cs d c) := by
  unfold Yv; /-> ⊢ (Mn v (fun i => slc d c 6 ↑i) fun i => sls d c 6 ↑i) = Mn v (fun i => cc d c ↑i) fun x => cs d c -/ congr 1 <;> ext i <;> fin_cases i <;> simp [slc, sls, vd, dl]
lemma mhalf {v} (h : Continuous v) (a : ℕ) (c s : V3) : Mn v c s = 1/2*∑ t ∈ range 2, Mn v (fun i => c i+s i*dl i (a%3)*((t:ℝ)/2-1/4)) (fun i => s i*(1-dl i (a%3)/2)) := by
  obtain ⟨j, e⟩ : ∃ j : Fin 3, a%3 = j := ⟨⟨a%3, by omega⟩, rfl⟩
  rw [e, Mn, half j (by fun_prop), sum_range_succ, sum_range_one]; unfold Mn pt
  congr 3 <;> funext x <;> congr 2 <;> funext i <;> by_cases q : i = j <;> simp [dl, Fin.val_inj, q] <;> ring
lemma sum2z {P : ℕ → ℕ → Prop} {_ : ∀ t i, Decidable (P t i)} (h : (∑ t ∈ range 4, ∑ i ∈ range 3, if P t i then (0:ℕ) else 1) = 0) : ∀ t < 4, ∀ i < 3, P t i := fun t a i b => by
  --> ⊢ P t i
  simpa using sum_eq_zero_iff.1 (sum_eq_zero_iff.1 h t (mem_range.2 a)) i (mem_range.2 b)
lemma faces (H : Facts) {v} (h : Continuous v) : ∀ d < dim 1, ∀ c < nc d, ∀ a < 7, ∑ t ∈ range 4, Mn v (fun i => kc (gid d (fw d c a t)) i) (fun i => ks (gid d (fw d c a t)) i) = 4*Yv v d c a := by
  intro d hd c hc a ha
  --> d : ℕ;  hd : d < dim 1;  c : ℕ;  hc : c < nc d;  a : ℕ;  ha : a < 7
  rcases (H.2.2.2.2.2.2.1 d hd c hc a ha).2.imp_left sum2z with e | e <;>
    rw [sum_congr rfl fun t ht => congrArg₂ (Mn v) (funext fun i : Fin 3 => (e t (mem_range.1 ht) i i.2).1) (funext fun i : Fin 3 => (e t (mem_range.1 ht) i i.2).2)]
  --> e : ∀ t < 4, ∀ i < 3, kc (gid d (fw d c a t)) i = slc d c a i ∧ ks (gid d (fw d c a t)) i = sls d c a i
  --> ⊢ (∑ t ∈ range 4, Mn v (fun i => slc d c a ↑i) fun i => sls d c a ↑i) = 4 * Yv v d c a
  · simp [Yv]
  --> e : ∀ t < 4, ∀ i < 3, kc (gid d (fw d c a t)) i = slc d c a i + sls d c a i * dl i ((a + 1) % 3) * (↑(t / 2) / 2 - 1 / 4) + sls d c a i * (1 - dl i ((a + 1) % 3) / 2) * dl i ((a + 2) % 3) * (↑(t % 2) / 2 - 1 / 4) ∧ ks (gid d (fw d c a t)) i = sls d c a i * (1 - dl i ((a + 1) % 3) / 2) * (1 - dl i ((a + 2) % 3) / 2)
  --> ⊢ (∑ t ∈ range 4, Mn v (fun i => slc d c a ↑i + sls d c a ↑i * dl (↑i) ((a + 1) % 3) * (↑(t / 2) / 2 - 1 / 4) + sls d c a ↑i * (1 - dl (↑i) ((a + 1) % 3) / 2) * dl (↑i) ((a + 2) % 3) * (↑(t % 2) / 2 - 1 / 4)) fun i => sls d c a ↑i * (1 - dl (↑i) ((a + 1) % 3) / 2) * (1 - dl (↑i) ((a + 2) % 3) / 2)) = 4 * Yv v d c a
  · rw [Yv, mhalf h (a+1), sum_congr (s₁ := range 2) rfl fun t _ => mhalf h (a+2) _ _]
    --> ⊢ … = 4 * (1 / 2 * ∑ t ∈ range 2, 1 / 2 * ∑ t_1 ∈ range 2, Mn v (fun i => slc d c a ↑i + sls d c a ↑i * dl (↑i) ((a + 1) % 3) * (↑t / 2 - 1 / 4) + sls d c a ↑i * (1 - dl (↑i) ((a + 1) % 3) / 2) * dl (↑i) ((a + 2) % 3) * (↑t_1 / 2 - 1 / 4)) fun i => sls d c a ↑i * (1 - dl (↑i) ((a + 1) % 3) / 2) * (1 - dl (↑i) ((a + 2) % 3) / 2))
    simp only [sum_range_succ, sum_range_zero, Nat.reduceDiv, Nat.reduceMod]; linarith
def De (v : Space → ℝ) (x) := 0.49936*G3 v x+QQ x*v x^2
lemma cdd {v : Space → ℝ} (h : Sm v) (e) : Continuous (dd v e) := (h.continuous_fderiv (by simp)).clm_apply continuous_const
section
variable (H : Facts) {d c : ℕ} (hd : d < dim 1) (hc : c < nc d)
include H hd hc
set_option maxRecDepth 10000
lemma cellf : ∫ x in bx d c, gg x^2 ≤ cs d c^3*-fa d c 3 := by
  obtain ⟨s, n, -⟩ := H.2.2.2.2.1 d hd c hc
  --> s : 0 < cs d c;  n : 0 < ns d c
  have b := sub3 (F := FL d c) (E := fun X Y Z => FE X Y Z+HH fa d c X Y Z) (by unfold FL FE HH; apply flowL) (n := nf d c) (Nat.succ_pos _) (cs d c) (cc d c) (fa d c) (by kexact (H.2.2.2.2.2.2.2.2.2.2.1 d hd c hc).2)
  --> b : ∀ (x : V3), (∀ (i : Fin 3), |x i| ≤ 1 / 2) → fa d c 3 + ∑ i, fa d c ↑i * cs d c * x i ≤ FE (cc d c 0 + cs d c * x 0) (cc d c 1 + cs d c * x 1) (cc d c 2 + cs d c * x 2) + HH fa d c (cc d c 0 + cs d c * x 0) (cc d c 1 + cs d c * x 1) (cc d c 2 + cs d c * x 2)
  rw [bx, boxI _ s]; gcongr; have := (gsm H).continuous
  --> this : Continuous gg  ⊢ (Mn (fun x => gg x ^ 2) (fun i => cc d c ↑i) fun x => cs d c) ≤ -fa d c 3
  refine (JJ.le (jj _ (by fun_prop)) (((((jc (-fa d c 3)).add ((je0 (fa d c)).mul (-1))).add ((jm 1 0 0).mul (-fa d c 0*cs d c))).add ((jm 0 1 0).mul (-fa d c 1*cs d c))).add ((jm 0 0 1).mul (-fa d c 2*cs d c))) fun x hx => ?_).trans (by norm_num [mo])
  --> x : V3;  hx : ∀ (i : Fin 3), |x i| ≤ 1 / 2
  --> ⊢ (fun x => gg x ^ 2) (pt (fun i => cc d c ↑i) (fun x => cs d c) x) ≤ -fa d c 3 + -1 * eta (fa d c) x + -fa d c 0 * cs d c * (x 0 ^ 1 * x 1 ^ 0 * x 2 ^ 0) + -fa d c 1 * cs d c * (x 0 ^ 0 * x 1 ^ 1 * x 2 ^ 0) + -fa d c 2 * cs d c * (x 0 ^ 0 * x 1 ^ 0 * x 2 ^ 1)
  have := (b x hx).trans_eq (congrArg₂ (·+·) (FEe H (pt (fun i => cc d c i) (fun _ => cs d c) x)) (HHe fa d c s x))
  --> this : fa d c 3 + ∑ i, fa d c ↑i * cs d c * x i ≤ -1 * (gg (pt (fun i => cc d c ↑i) (fun x => cs d c) x) * gg (pt (fun i => cc d c ↑i) (fun x => cs d c) x)) + -eta (fa d c) x
  simp only [Fin.sum_univ_three, Fin.val_zero, Fin.val_one, Fin.val_two] at this; /-> this : fa d c 3 + (fa d c 0 * cs d c * x 0 + fa d c 1 * cs d c * x 1 + fa d c 2 * cs d c * x 2) ≤ … -/ linarith
set_option maxHeartbeats 2000000 in
lemma cellq {v} (h : Sm v) : ∑ a ∈ range 7, Yv v d c a*∑ b ∈ range 7, Yv v d c b*mm d c a b ≤ ∫ x in bx d c, De v x := by
  obtain ⟨s, n, l, -⟩ := H.2.2.2.2.1 d hd c hc
  --> s : 0 < cs d c;  n : 0 < ns d c;  l : 0 < lam d c
  have b := sub3 (F := QL d c) (E := fun X Y Z => QE d c X Y Z+HH qa d c X Y Z) (by unfold QL QE HH; apply qlowL) n (cs d c) (cc d c) (qa d c) (by kexact (H.2.2.2.2.2.2.2.2.2.2.1 d hd c hc).1)
  --> b : ∀ (x : V3), (∀ (i : Fin 3), |x i| ≤ 1 / 2) → qa d c 3 + ∑ i, qa d c ↑i * cs d c * x i ≤ QE d c (cc d c 0 + cs d c * x 0) (cc d c 1 + cs d c * x 1) (cc d c 2 + cs d c * x 2) + HH qa d c (cc d c 0 + cs d c * x 0) (cc d c 1 + cs d c * x 1) (cc d c 2 + cs d c * x 2)
  have := h.continuous; have := cdd h; have := (conts H).2
  --> this✝¹ : Continuous v;  this✝ : ∀ (e : Space), Continuous (dd v e);  this : Continuous QQ
  let P := pt (fun i => cc d c i) (fun _ => cs d c)
  have : Continuous P := ptc _ _
  have e1 : em d c = etm (qa d c) := rfl
  have e2 : Numerics.en d c = etn (qa d c) := rfl
  have C := cube (qa d c) (v := fun x => v (P x)) (g := fun i x => cs d c*dd v (ee i) (P x)) (by fun_prop) (by fun_prop) (fun i x t => by
      --> i : Fin 3;  x : Fin 3 → ℝ;  t : ℝ
      --> ⊢ HasDerivAt (fun t => (fun x => v (P x)) (Function.update x i t)) ((fun x => cs d c * dd v (ee i) (P x)) (Function.update x i t)) t
      have e (t) : P (Function.update x i t) = P (Function.update x i 0)+t • cs d c • ee i := by
        ext j; /-> j : Fin 3  ⊢ (P (Function.update x i t)).ofLp j = (P (Function.update x i 0) + t • cs d c • ee i).ofLp j -/ by_cases q : j = i <;> simp [P, pt, ee, q, mul_comm]
      have a := ((hasDerivAt_id' t).smul_const (cs d c • ee i)).const_add (P (Function.update x i 0))
      --> a : HasDerivAt (fun x_1 => P (Function.update x i 0) + x_1 • cs d c • ee i) (1 • cs d c • ee i) t
      rw [one_smul] at a; simp only [← e] at a
      --> a : HasDerivAt (fun x_1 => P (Function.update x i x_1)) (cs d c • ee i) t
      exact ((h.differentiable (by simp) _).hasFDerivAt.comp_hasDerivAt t a).congr_deriv (by simp [dd]))
    (0.49936/cs d c^2) (qa d c 3) (1/lam d c) (|qa d c 3|+qr d c) (Yv v d c 6) (fun i => qa d c i*cs d c) (fun i => Yv v d c i) (fun i => Yv v d c (i+3)) (by positivity) (by positivity) (Y6 v d c).symm
    (fun i => congrArg II (funext fun x => congrArg v (by ext j; /-> i : Fin 3;  x : V3;  j : Fin 3  ⊢ (P (Function.update x i (1 / 2))).ofLp j = (pt (fun i_1 => slc d c ↑i ↑i_1) (fun i_1 => sls d c ↑i ↑i_1) x).ofLp j -/ fin_cases i <;> fin_cases j <;> simp [P, pt, slc, sls, vd, dl] <;> ring)))
    (fun i => congrArg II (funext fun x => congrArg v (by ext j; /-> i : Fin 3;  x : V3;  j : Fin 3  ⊢ (P (Function.update x i (-(1 / 2)))).ofLp j = (pt (fun i_1 => slc d c (↑i + 3) ↑i_1) (fun i_1 => sls d c (↑i + 3) ↑i_1) x).ofLp j -/ fin_cases i <;> fin_cases j <;> simp [P, pt, slc, sls, vd, dl] <;> ring)))
    (fun x hx => by
      --> x : V3;  hx : ∀ (i : Fin 3), |x i| ≤ 1 / 2
      --> ⊢ |qa d c 3 + ∑ i, qa d c ↑i * cs d c * x i + eta (qa d c) x| ≤ |qa d c 3| + qr d c ∧ (1 / lam d c)⁻¹ ≤ 2 * (0.49936 / cs d c ^ 2) + (qa d c 3 + ∑ i, qa d c ↑i * cs d c * x i) + eta (qa d c) x
      have := abs_le.1 (radb (ξ := fun i => 2*x i) (fun i => by rw [abs_mul, abs_two]; linarith [hx i]) (qa d c 0*cs d c) (qa d c 1*cs d c) (qa d c 2*cs d c))
      --> this : -rad (qa d c 0 * cs d c) (qa d c 1 * cs d c) (qa d c 2 * cs d c) ≤ qa d c 0 * cs d c * (2 * x 0) + qa d c 1 * cs d c * (2 * x 1) + qa d c 2 * cs d c * (2 * x 2) ∧ qa d c 0 * cs d c * (2 * x 0) + qa d c 1 * cs d c * (2 * x 1) + qa d c 2 * cs d c * (2 * x 2) ≤ rad (qa d c 0 * cs d c) (qa d c 1 * cs d c) (qa d c 2 * cs d c)
      simp only [Fin.sum_univ_three, Fin.val_zero, Fin.val_one, Fin.val_two, lam, qr, one_div, inv_inv]
      refine ⟨abs_le.2 ⟨?_, ?_⟩, ?_⟩ <;> linarith [etb (qa d c) hx, le_abs_self (qa d c 3), neg_abs_le (qa d c 3)])
  rw [bx, boxI _ s]
  --> ⊢ … ≤ cs d c ^ 3 * Mn (De v) (fun i => cc d c ↑i) fun x => cs d c
  refine le_trans (le_of_eq ?_) (mul_le_mul_of_nonneg_left (C.trans (JJ.le (jj _ (by fun_prop)) (jj (fun x => De v (P x)) (by unfold De G3; fun_prop)) fun x hx => ?_)) (by positivity))
  · simp only [mm, cmat, e1, e2]; generalize 0.49936/cs d c^2 = k; generalize |qa d c 3|+qr d c = r
    --> k r : ℝ  ⊢ (long)
    simp [sum_range_succ, Fin.sum_univ_three, mat, vd, vb, dl]; ring
  --> x : V3;  hx : ∀ (i : Fin 3), |x i| ≤ 1 / 2
  --> ⊢ 0.49936 / cs d c ^ 2 * ∑ i, (cs d c * dd v (ee i) (P x)) ^ 2 + (qa d c 3 + ∑ i, qa d c ↑i * cs d c * x i + eta (qa d c) x) * v (P x) ^ 2 ≤ De v (P x)
  · refine add_le_add (le_of_eq ?_) (mul_le_mul_of_nonneg_right ((le_add_neg_iff_add_le.1 ((b x hx).trans_eq (congrArg _ (HHe qa d c s x)))).trans (QEl H d c (P x) fun i => ?_)) (sq_nonneg _))
    --> ⊢ 0.49936 / cs d c ^ 2 * ∑ i, (cs d c * dd v (ee i) (P x)) ^ 2 = 0.49936 * G3 v (P x)
    · simp only [G3, mul_pow, ← mul_sum]; /-> ⊢ 0.49936 / cs d c ^ 2 * (cs d c ^ 2 * ∑ i, dd v (ee i) (P x) ^ 2) = 0.49936 * ∑ k, dd v (ee k) (P x) ^ 2 -/ field_simp
    --> i : Fin 3  ⊢ |(P x).ofLp i - cc d c ↑i| ≤ cs d c / 2
    · simp [P, pt, abs_of_pos s]; /-> ⊢ cs d c * |x i| ≤ cs d c / 2 -/ linarith [mul_le_mul_of_nonneg_left (hx i) s.le]
end
end EA
end
end
section
open MeasureTheory Finset Numerics
noncomputable section
namespace EA
def CS := (range (dim 1)).sigma fun d => range (nc d)
lemma mCS {i} (h : i ∈ CS) : i.1 < dim 1 ∧ i.2 < nc i.1 := by simpa [CS] using h
lemma ibx {f : Space → ℝ} (h : Continuous f) (d c) : IntegrableOn f (bx d c) := by
  refine (h.continuousOn.integrableOn_compact ((isCompact_univ_pi fun i : Fin 3 => isCompact_closedBall (cc d c i) (cs d c/2)).image (PiLp.continuous_toLp 2 _))).mono_set fun x hx => ⟨x.ofLp, fun i _ => (hx i).le, rfl⟩
lemma bxm (d c) : MeasurableSet (bx d c) := boxm _ _
def stp (w : ℕ → ℕ → ℝ) (f : Space → ℝ) (x) := ∑ i ∈ CS, w i.1 i.2*(bx i.1 i.2).indicator f x
lemma stpI (w) {f} (h : Continuous f) : HI (stp w f) (∑ i ∈ CS, w i.1 i.2*∫ x in bx i.1 i.2, f x) := by
  have I (i) (_ : i ∈ CS) := ((ibx h i.1 i.2).integrable_indicator (bxm _ _)).const_mul (w i.1 i.2)
  --> I : ∀ i ∈ CS, Integrable (fun x => w i.fst i.snd * (bx i.fst i.snd).indicator f x) volume
  exact ⟨integrable_finset_sum _ I, (integral_finset_sum _ I).trans (by simp only [integral_const_mul, integral_indicator (bxm _ _)])⟩
lemma iG3 {v} (h : Tst v) : Integrable (G3 v) := integrable_finset_sum _ fun i _ =>
  ((cdd h.1 (ee i)).memLp_of_hasCompactSupport (p := 2) (h.2.fderiv_apply ℝ (ee i))).integrable_sq
lemma iv2 {f v : Space → ℝ} (h : Tst v) (c : Continuous f) : Integrable fun x => f x*v x^2 := by
  simp only [sq]; /-> ⊢ Integrable (fun x => f x * (v x * v x)) volume -/ exact (c.mul (h.1.continuous.mul h.1.continuous)).integrable_of_hasCompactSupport h.2.mul_left.mul_left
lemma capb {v} (h : Tst v) (L : List (ℝ × Space)) (p : ∀ n ∈ L, 0 ≤ n.1) : ∃ a, HI (fun x => ((L.map fun n => n.1/‖x-n.2‖).sum-(L.map fun n => n.1*ph (d2 x n.2)).sum)*v x^2) a ∧ a ≤ (L.map (·.1)).sum*0.00004*∫ x, G3 v x := by
  induction L with
  --> p : ∀ n ∈ [], 0 ≤ n.1
  --> ⊢ ∃ a, HI (fun x => ((List.map (fun n => n.1 / ‖x - n.2‖) []).sum - (List.map (fun n => n.1 * ph (d2 x n.2)) []).sum) * v x ^ 2) a ∧ a ≤ (List.map (fun x => x.1) []).sum * 4e-5 * ∫ (x : Space), G3 v x
  | nil => exact ⟨0, by simp [HI]⟩
  | cons n L ih =>
    --> n : ℝ × Space
    --> ih : (∀ n ∈ L, 0 ≤ n.1) → ∃ a, HI (fun x => ((List.map (fun n => n.1 / ‖x - n.2‖) L).sum - (List.map (fun n => n.1 * ph (d2 x n.2)) L).sum) * v x ^ 2) a ∧ a ≤ (List.map (fun x => x.1) L).sum * 4e-5 * ∫ (x : Space), G3 v x
    --> p : ∀ n_1 ∈ n :: L, 0 ≤ n_1.1
    --> ⊢ ∃ a, HI (fun x => ((List.map (fun n => n.1 / ‖x - n.2‖) (n :: L)).sum - (List.map (fun n => n.1 * ph (d2 x n.2)) (n :: L)).sum) * v x ^ 2) a ∧ a ≤ (List.map (fun x => x.1) (n :: L)).sum * 4e-5 * ∫ (x : Space), G3 v x
    obtain ⟨a, ⟨i, rfl⟩, l⟩ := ih fun m h => p m (by simp [h])
    --> i : Integrable (fun x => ((List.map (fun n => n.1 / ‖x - n.2‖) L).sum - (List.map (fun n => n.1 * ph (d2 x n.2)) L).sum) * v x ^ 2) volume
    --> l : ∫ (x : Space), (fun x => ((List.map (fun n => n.1 / ‖x - n.2‖) L).sum - (List.map (fun n => n.1 * ph (d2 x n.2)) L).sum) * v x ^ 2) x ≤ (List.map (fun x => x.1) L).sum * 4e-5 * ∫ (x : Space), G3 v x
    obtain ⟨j, k⟩ := hardy h n.2
    --> j : Integrable (fun x => (‖x - n.2‖ ^ 2)⁻¹ * v x ^ 2) volume
    --> k : ∫ (x : Space), (‖x - n.2‖ ^ 2)⁻¹ * v x ^ 2 ≤ 4 * ∫ (x : Space), G3 v x
    have b : ∀ᵐ x : Space, ‖(‖x-n.2‖⁻¹-ph (d2 x n.2))*v x^2‖ ≤ 0.00001*((‖x-n.2‖^2)⁻¹*v x^2) := by
      filter_upwards [volume.ae_ne n.2] with x hx
      --> x : Space;  hx : x ≠ n.2
      have r := norm_sub_pos_iff.2 hx
      --> r : 0 < ‖x - n.2‖
      rw [Real.norm_eq_abs, abs_mul, abs_sq, ← mul_assoc, ph, d2e, Real.sqrt_sq r.le]; gcongr
      --> ⊢ |‖x - n.2‖⁻¹ - (max ‖x - n.2‖ 4e-5)⁻¹| ≤ 1e-5 * (‖x - n.2‖ ^ 2)⁻¹
      generalize ‖x-n.2‖ = t at r
      --> t : ℝ;  r : 0 < t  ⊢ |t⁻¹ - (max t 4e-5)⁻¹| ≤ 1e-5 * (t ^ 2)⁻¹
      rcases le_total t 0.00004 with q | q
      --> q : t ≤ 4e-5
      · rw [max_eq_right q, abs_of_nonneg (sub_nonneg.2 (inv_anti₀ r q)), ← inv_pow]; generalize t⁻¹ = u; norm_num; /-> u : ℝ  ⊢ u ≤ 1 / 100000 * u ^ 2 + 25000 -/ linarith [sq_nonneg (u-50000)]
      --> q : 4e-5 ≤ t
      · rw [max_eq_left q, sub_self, abs_zero]; /-> ⊢ 0 ≤ 1e-5 * (t ^ 2)⁻¹ -/ positivity
    have := h.1.continuous
    --> this : Continuous v
    have I := (j.const_mul _).mono' (Measurable.aestronglyMeasurable (by unfold ph d2; fun_prop)) b
    --> I : Integrable (fun a => (‖a - n.2‖⁻¹ - ph (d2 a n.2)) * v a ^ 2) volume
    have J := (le_abs_self _).trans (norm_integral_le_of_norm_le (j.const_mul _) b)
    --> J : ∫ (x : Space), (‖x - n.2‖⁻¹ - ph (d2 x n.2)) * v x ^ 2 ≤ ∫ (x : Space), 1e-5 * ((‖x - n.2‖ ^ 2)⁻¹ * v x ^ 2)
    rw [integral_const_mul] at J
    --> J : ∫ (x : Space), (‖x - n.2‖⁻¹ - ph (d2 x n.2)) * v x ^ 2 ≤ 1e-5 * ∫ (a : Space), (‖a - n.2‖ ^ 2)⁻¹ * v a ^ 2
    simp only [List.map, List.sum_cons, show ∀ z r a p b w : ℝ, (z/r+a-(z*p+b))*w = z*((r⁻¹-p)*w)+(a-b)*w from by intros; /-> z✝ r✝ a✝ p✝ b✝ w✝ : ℝ  ⊢ (z✝ / r✝ + a✝ - (z✝ * p✝ + b✝)) * w✝ = z✝ * ((r✝⁻¹ - p✝) * w✝) + (a✝ - b✝) * w✝ -/ ring]
    --> ⊢ ∃ a, HI (fun x => n.1 * ((‖x - n.2‖⁻¹ - ph (d2 x n.2)) * v x ^ 2) + ((List.map (fun n => n.1 / ‖x - n.2‖) L).sum - (List.map (fun n => n.1 * ph (d2 x n.2)) L).sum) * v x ^ 2) a ∧ a ≤ (n.1 + (List.map (fun x => x.1) L).sum) * 4e-5 * ∫ (x : Space), G3 v x
    refine ⟨_, ⟨(I.const_mul _).add i, integral_add (I.const_mul _) i⟩, ?_⟩
    --> ⊢ (∫ (a : Space), n.1 * ((‖a - n.2‖⁻¹ - ph (d2 a n.2)) * v a ^ 2)) + ∫ (a : Space), ((List.map (fun n => n.1 / ‖a - n.2‖) L).sum - (List.map (fun n => n.1 * ph (d2 a n.2)) L).sum) * v a ^ 2 ≤ …
    rw [integral_const_mul]; have z := p n (by simp)
    --> z : 0 ≤ n.1  ⊢ (n.1 * ∫ (a : Space), (‖a - n.2‖⁻¹ - ph (d2 a n.2)) * v a ^ 2) + … ≤ …
    linarith [mul_le_mul_of_nonneg_left J z, mul_le_mul_of_nonneg_left k z]
variable (H : Facts)
include H
lemma disj : (CS : Set (Σ _ : ℕ, ℕ)).PairwiseDisjoint fun i => bx i.1 i.2 := by
  intro i hi j hj n; refine Set.disjoint_left.2 fun x a b => ?_
  --> i : (_ : ℕ) × ℕ;  hi : i ∈ ↑CS;  j : (_ : ℕ) × ℕ;  hj : j ∈ ↑CS;  n : i ≠ j;  x : Space
  --> a : x ∈ (fun i => bx i.fst i.snd) i;  b : x ∈ (fun i => bx i.fst i.snd) j  ⊢ False
  have k (t : Fin 3) : ¬ cs i.1 i.2+cs j.1 j.2 ≤ 2*|cc i.1 i.2 t-cc j.1 j.2 t| := by
    have a := a t; have b := b t; beta_reduce at a b
    --> a : |x.ofLp t - cc i.fst i.snd ↑t| < cs i.fst i.snd / 2
    --> b : |x.ofLp t - cc j.fst j.snd ↑t| < cs j.fst j.snd / 2
    linarith [abs_sub_le (cc i.1 i.2 t) (x t) (cc j.1 j.2 t), abs_sub_comm (x t) (cc i.1 i.2 t)]
  rcases H.2.2.2.2.2.2.2.2.2.1 _ (mCS hi).1 _ (mCS hi).2 _ (mCS hj).1 _ (mCS hj).2 with e | e | e | e
  --> e : i.fst = j.fst ∧ i.snd = j.snd
  exacts [n (Sigma.ext e.1 (heq_of_eq e.2)), k 0 e, k 1 e, k 2 e]
lemma cover {v} (h : Tst v) : ∑ i ∈ CS, ∫ x in bx i.1 i.2, De v x ≤ ∫ x, De v x := by
  have I : Integrable (De v) := ((iG3 h).const_mul _).add (iv2 h (conts H).2)
  have c (i) (hi : i ∈ CS) := H.2.2.2.2.1 _ (mCS hi).1 _ (mCS hi).2
  --> c : ∀ i ∈ CS, 0 < cs i.fst i.snd ∧ 0 < ns i.fst i.snd ∧ 0 < lam i.fst i.snd ∧ ∀ i_1 < 3, |cc i.fst i.snd i_1| + cs i.fst i.snd / 2 ≤ 64
  have e : (⋃ i ∈ CS, bx i.1 i.2 : Set Space) =ᵐ[volume] box 0 128 := by
    refine ae_eq_of_subset_of_measure_ge (Set.iUnion₂_subset fun i hi x hx t => ?_) ?_ (CS.measurableSet_biUnion fun _ _ => bxm _ _).nullMeasurableSet (by rw [boxV _ (by norm_num)]; /-> ⊢ ENNReal.ofReal (128 ^ 3) ≠ ⊤ -/ exact ENNReal.ofReal_ne_top)
    --> i : (_ : ℕ) × ℕ;  hi : i ∈ CS;  x : Space;  hx : x ∈ bx i.fst i.snd;  t : Fin 3
    --> ⊢ |x.ofLp t - 0 t| < 128 / 2
    · have a := hx t; simp only [Pi.zero_apply, sub_zero] at a ⊢
      --> a : |x.ofLp t - cc i.fst i.snd ↑t| < cs i.fst i.snd / 2  ⊢ |x.ofLp t| < 128 / 2
      linarith [(c i hi).2.2.2 t t.2, abs_sub_abs_le_abs_sub (x t) (cc i.1 i.2 t)]
    --> ⊢ volume (box 0 128) ≤ volume (⋃ i ∈ CS, bx i.fst i.snd)
    · rw [measure_biUnion_finset (disj H) fun _ _ => bxm _ _]; unfold bx
      --> ⊢ volume (box 0 128) ≤ ∑ p ∈ CS, volume (box (fun i => cc p.fst p.snd ↑i) (cs p.fst p.snd))
      rw [sum_congr rfl fun i hi => boxV _ (c i hi).1, ← ENNReal.ofReal_sum_of_nonneg fun i hi => (pow_pos (c i hi).1 3).le, CS, sum_sigma, H.2.2.2.2.2.1, boxV _ (by norm_num)]; /-> ⊢ ENNReal.ofReal (128 ^ 3) ≤ ENNReal.ofReal 2097152 -/ norm_num
  rw [← integral_biUnion_finset _ (fun _ _ => bxm _ _) (disj H) fun _ _ => I.integrableOn, setIntegral_congr_set e, ← integral_add_compl (boxm 0 128) I]
  --> ⊢ ∫ (x : Space) in box 0 128, De v x ≤ ∫ (x : Space) in box 0 128, De v x ∂volume + ∫ (x : Space) in (box 0 128)ᶜ, De v x ∂volume
  refine le_add_of_nonneg_right (setIntegral_nonneg (boxm _ _).compl fun x hx => ?_)
  --> x : Space;  hx : x ∈ (box 0 128)ᶜ  ⊢ 0 ≤ De v x
  obtain ⟨i, hi⟩ := not_forall.1 hx; norm_num at hi; have := farQ H x i hi; unfold De G3; /-> i : Fin 3;  hi : 64 ≤ |x.ofLp i|;  this : 0 ≤ QQ x  ⊢ 0 ≤ 0.49936 * ∑ k, dd v (ee k) x ^ 2 + QQ x * v x ^ 2 -/ positivity
lemma stp2 (w f x) : stp w f x^2 = stp (fun d c => w d c^2) (fun x => f x^2) x := by
  unfold stp; rw [sq, sum_mul_sum]; refine sum_congr rfl fun i hi => ?_
  --> i : (_ : ℕ) × ℕ;  hi : i ∈ CS
  --> ⊢ ∑ j ∈ CS, w i.fst i.snd * (bx i.fst i.snd).indicator f x * (w j.fst j.snd * (bx j.fst j.snd).indicator f x) = (fun d c => w d c ^ 2) i.fst i.snd * (bx i.fst i.snd).indicator (fun x => f x ^ 2) x
  by_cases q : x ∈ bx i.1 i.2
  --> q : x ∈ bx i.fst i.snd
  · rw [sum_eq_single_of_mem i hi fun j hj n => by simp [show x ∉ bx j.1 j.2 from Set.disjoint_left.1 (disj H hi hj n.symm) q]]; simp [q]; /-> ⊢ w i.fst i.snd * f x * (w i.fst i.snd * f x) = w i.fst i.snd ^ 2 * f x ^ 2 -/ ring
  --> q : x ∉ bx i.fst i.snd
  · simp [q]
lemma final : GE 16 8-GE 17 9 < par 0 := by
  have cg := (gsm H).continuous
  --> cg : Continuous gg
  have I (k) := stpI (fun d c => pq d c k^2) (f := fun x => gg x^2) (by fun_prop)
  --> I : ∀ (k : ℕ), HI (stp (fun d c => pq d c k ^ 2) fun x => gg x ^ 2) (∑ i ∈ CS, pq i.fst i.snd k ^ 2 * ∫ (x : Space) in bx i.fst i.snd, gg x ^ 2)
  refine upper (gsm H) (conts H).1 (nu := par 1) (fun y => (gb1 H y).trans (by norm_num)) (gb2 H) (range 8) (fun k => stp (pq · · k) gg) (fun k => ?_) (fun k => (stpI _ cg).1) (pairb H) (fun u hu => ?_) (lt_of_le_of_lt ?_ H.2.2.2.1)
  --> k : ℕ  ⊢ MemLp (stp (fun x1 x2 => pq x1 x2 k) gg) 2 volume
  · rw [memLp_two_iff_integrable_sq (stpI _ cg).1.1]; simp only [stp2 H]; /-> ⊢ Integrable (fun x => stp (fun d c => pq d c k ^ 2) (fun x => gg x ^ 2) x) volume -/ exact (I k).1
  --> u : Space → ℝ;  hu : Tst u
  --> ⊢ 0 ≤ (∫ (y : Space), 1 / 2 * G3 (fun y => gg y * u y) y + -1 * (Vn y * (gg y * u y) ^ 2) + (par 0 * gg y ^ 2 - 1 / 2 * G3 gg y + UU y - par 1) * u y ^ 2) + ∑ k ∈ range 8, (∫ (y : Space), stp (fun x1 x2 => pq x1 x2 k) gg y * u y) ^ 2
  · let v := fun y => gg y*u y
    have h : Tst v := ⟨(gsm H).mul hu.1, hu.2.mul_left⟩
    refine (disc H (fun g => Mn v (fun i => kc g i) (fun i => ks g i)) (Yv v) (faces H h.1.continuous)).trans (add_le_add ?_ (le_of_eq (sum_congr rfl fun k _ => ?_)))
    --> ⊢ ∑ d ∈ range (dim 1), ∑ c ∈ range (nc d), ∑ a ∈ range 7, Yv v d c a * ∑ b ∈ range 7, Yv v d c b * mm d c a b ≤ ∫ (y : Space), …
    · have c := cover H h; rw [CS, sum_sigma] at c
      --> c : ∑ a ∈ range (dim 1), ∑ s ∈ range (nc a), ∫ (x : Space) in bx ⟨a, s⟩.fst ⟨a, s⟩.snd, De v x ≤ ∫ (x : Space), De v x
      refine (sum_le_sum fun d hd => sum_le_sum fun c hc => cellq H (mem_range.1 hd) (mem_range.1 hc) h.1).trans (c.trans ?_)
      --> ⊢ ∫ (x : Space), De v x ≤ …
      obtain ⟨a, i, l⟩ := capb h nuclei (by simp [nuclei])
      --> a : ℝ
      --> i : HI (fun x => ((List.map (fun n => n.1 / ‖x - n.2‖) nuclei).sum - (List.map (fun n => n.1 * ph (d2 x n.2)) nuclei).sum) * v x ^ 2) a
      --> l : a ≤ (List.map (fun x => x.1) nuclei).sum * 4e-5 * ∫ (x : Space), G3 v x
      change HI (fun x => (Vn x-Vc x)*v x^2) a at i
      have q := iv2 h (conts H).2; have g := iG3 h
      --> q : Integrable (fun x => QQ x * v x ^ 2) volume;  g : Integrable (G3 v) volume
      trans ∫ x, (1/2*G3 v x+QQ x*v x^2-(Vn x-Vc x)*v x^2)
      --> ⊢ ∫ (x : Space), De v x ≤ ∫ (x : Space), 1 / 2 * G3 v x + QQ x * v x ^ 2 - (Vn x - Vc x) * v x ^ 2
      · unfold De; rw [integral_sub (by exact (g.const_mul _).add q) i.1, integral_add (g.const_mul _) q, integral_add (g.const_mul _) q, i.2, integral_const_mul, integral_const_mul]
        --> ⊢ (0.49936 * ∫ (a : Space), G3 v a) + ∫ (a : Space), QQ a * v a ^ 2 ≤ ((1 / 2 * ∫ (a : Space), G3 v a) + ∫ (a : Space), QQ a * v a ^ 2) - a
        norm_num [nuclei] at l; /-> l : a ≤ 2 / 3125 * ∫ (x : Space), G3 v x -/ linarith
      --> ⊢ ∫ (x : Space), 1 / 2 * G3 v x + QQ x * v x ^ 2 - (Vn x - Vc x) * v x ^ 2 ≤ …
      · refine le_of_eq (congrArg _ (funext fun x => ?_))
        --> x : Space
        --> ⊢ … = 1 / 2 * G3 (fun y => gg y * u y) x + -1 * (Vn x * (gg x * u x) ^ 2) + (par 0 * gg x ^ 2 - 1 / 2 * G3 gg x + UU x - par 1) * u x ^ 2
        have e : gg x^2*WW x = 1 := by rw [gsq H, inv_mul_cancel₀ (Wp H x).ne']
        simp only [gder H, QQ, UU, v]; /-> ⊢ 1 / 2 * G3 (fun y => gg y * u y) x + (par 0 - 1 / 8 * ∑ i, (gg x ^ 2 * AA i x) ^ 2 + Ph x - 1 / 2 * gg x ^ 2 * Kd x - par 1 * WW x - Vc x) * (gg x * u x) ^ 2 - (Vn x - Vc x) * (gg x * u x) ^ 2 = … + (par 0 * gg x ^ 2 - 1 / 2 * (gg x ^ 2 / 4 * ∑ i, (gg x ^ 2 * AA i x) ^ 2) + gg x ^ 2 * (Ph x - 1 / 2 * gg x ^ 2 * Kd x) - par 1) * u x ^ 2 -/ linear_combination (-par 1*u x^2)*e
    --> k : ℕ;  x✝ : k ∈ range 8
    --> ⊢ (∑ d ∈ range (dim 1), ∑ c ∈ range (nc d), pq d c k * cs d c ^ 3 * Yv v d c 6) ^ 2 = …
    · have e (y) : stp (pq · · k) gg y*u y = stp (pq · · k) v y := by simp only [stp, v, Set.indicator_mul_left, sum_mul, mul_assoc]
      simp only [e]; rw [(stpI _ h.1.continuous).2, CS, sum_sigma]; congr 1
      --> ⊢ ∑ d ∈ range (dim 1), … = ∑ a ∈ range (dim 1), ∑ s ∈ range (nc a), pq ⟨a, s⟩.fst ⟨a, s⟩.snd k * ∫ (x : Space) in bx ⟨a, s⟩.fst ⟨a, s⟩.snd, v x
      refine sum_congr rfl fun d hd => sum_congr rfl fun c hc => ?_
      --> d : ℕ;  hd : d ∈ range (dim 1);  c : ℕ;  hc : c ∈ range (nc d)
      --> ⊢ pq d c k * cs d c ^ 3 * Yv v d c 6 = pq ⟨d, c⟩.fst ⟨d, c⟩.snd k * ∫ (x : Space) in bx ⟨d, c⟩.fst ⟨d, c⟩.snd, v x
      rw [bx, boxI _ (H.2.2.2.2.1 d (mem_range.1 hd) c (mem_range.1 hc)).1, Y6, mul_assoc]
  --> ⊢ c00 + 2 * ∑ k ∈ range 8, ∫ (y : Space), stp (fun x1 x2 => pq x1 x2 k) gg y ^ 2 ≤ c00 + 2 * ∑ k ∈ range 8, ∑ d ∈ range (dim 1), ∑ c ∈ range (nc d), pq d c k ^ 2 * (cs d c ^ 3 * -fa d c 3)
  · simp only [stp2 H, (I _).2, CS, sum_sigma]; gcongr with k _ d hd c hc
    --> k : ℕ;  a✝ : k ∈ range 8;  d : ℕ;  hd : d ∈ range (dim 1);  c : ℕ;  hc : c ∈ range (nc d)
    --> ⊢ ∫ (x : Space) in bx d c, gg x ^ 2 ≤ cs d c ^ 3 * -fa d c 3
    exact cellf H (mem_range.1 hd) (mem_range.1 hc)
end EA
end
end
theorem main : Facts → Claim (0.0) ∧ ¬Claim (2.2022) := by
  intro H
  --> H : Facts
  have a : quantity < Numerics.par 0 := EA.final H
  have b : 0 ≤ quantity := sub_nonneg.2 EA.lower
  have c := H.2.2.2.2.2.2.2.2.2.2.2.2.2
  --> c : Numerics.par 0 ≤ 2.2022 ∧ True
  unfold Claim
  --> ⊢ 0.0 ≤ quantity ∧ ¬2.2022 ≤ quantity
  constructor
  --> ⊢ 0.0 ≤ quantity
  · linarith
  --> ⊢ ¬2.2022 ≤ quantity
  · intro h; /-> h : 2.2022 ≤ quantity  ⊢ False -/ linarith
```
